# The electron's effective mass in gallium arsenide: bounds proved in Lean

## Problem

I want a rigorous lower bound on the effective mass of a conduction electron in gallium arsenide, in a local pseudopotential model. That is the mass m* for which the fifth band's energy is E(0) + |p|²/(2m*), to second order in the crystal momentum p. It's the same in every direction, and its smallness is the main reason why the electrons are so mobile. The Hamiltonian is that of one electron without spin, H = −∇²/2 + V(r) in atomic units. The crystal has the zincblende structure, with a cubic cell of side a = 10.66 bohr. At the reciprocal lattice vector (2π/a)(h, k, l), the potential's Fourier coefficient is v cos θ + i w sin θ, with θ = π(h + k + l)/4. The symmetric form factor v is -0.115, 0.005 and 0.03 hartree for h² + k² + l² = 3, 8 and 11. The antisymmetric one w is 0.035, 0.025 and 0.005 hartree for h² + k² + l² = 3, 4 and 11. Both are 0 otherwise. The known value, from my own plane-wave calculation, is 0.07217111598 times the free electron's mass.

## Result

The exact value is 0.072171115975190168714473644461564998030038557780794974246765411959553321655102… The proved lower and upper bounds agree to 2609 decimal places. The bounds differ by 4.9e-2609 of the upper one. The known value quoted above is only approximate.

## The claim in Lean 4

```lean
import Mathlib

open MeasureTheory

abbrev Space := EuclideanSpace ℝ (Fin 3)

/-- The side of the cubic cell, in bohr. -/
noncomputable def side : ℝ := 10.66

/-- The symmetric form factor, in hartree, at reciprocal lattice vectors of squared length 3. -/
noncomputable def v3 : ℝ := -0.115

/-- The symmetric form factor, in hartree, at reciprocal lattice vectors of squared length 8. -/
noncomputable def v8 : ℝ := 0.005

/-- The symmetric form factor, in hartree, at reciprocal lattice vectors of squared length 11. -/
noncomputable def v11 : ℝ := 0.03

/-- The antisymmetric form factor, in hartree, at reciprocal lattice vectors of squared length 3. -/
noncomputable def w3 : ℝ := 0.035

/-- The antisymmetric form factor, in hartree, at reciprocal lattice vectors of squared length 4. -/
noncomputable def w4 : ℝ := 0.025

/-- The antisymmetric form factor, in hartree, at reciprocal lattice vectors of squared length 11. -/
noncomputable def w11 : ℝ := 0.005

/-- The reciprocal lattice vector with label `m`, in units of `2π / side`. The crystal's lattice is
face-centred cubic, so these are the vectors whose components are all even or all odd. -/
def reciprocal (m : Fin 3 → ℤ) (i : Fin 3) : ℤ :=
  m 0 + m 1 + m 2 - 2 * m i

/-- The kinetic energy of the plane wave with label `m`, in a Bloch wave of wavevector `k`. -/
noncomputable def kinetic (k : Space) (m : Fin 3 → ℤ) : ℝ :=
  ∑ i, (k i + 2 * Real.pi / side * reciprocal m i) ^ 2 / 2

/-- The potential's Fourier coefficient at the reciprocal lattice vector `g`. The origin is the
middle of a bond. -/
noncomputable def potential (g : Fin 3 → ℤ) : ℂ :=
  let shell := ∑ i, g i ^ 2
  let v := if shell = 3 then v3 else if shell = 8 then v8 else if shell = 11 then v11 else 0
  let w := if shell = 3 then w3 else if shell = 4 then w4 else if shell = 11 then w11 else 0
  let θ := Real.pi * (g 0 + g 1 + g 2) / 4
  { re := v * Real.cos θ, im := w * Real.sin θ }

/-- A Bloch wave, as the amplitudes of any finite number of plane waves. -/
abbrev Wave := (Fin 3 → ℤ) →₀ ℂ

noncomputable def energy (k : Space) (c : Wave) : ℝ :=
  ∑ m ∈ c.support, (kinetic k m * ‖c m‖ ^ 2 +
    ∑ n ∈ c.support, (star (c m) * potential (reciprocal (m - n)) * c n).re)

/-- The energy at `k` of the `n`th lowest band, counted from 1, by the min–max principle. -/
noncomputable def band (n : ℕ) (k : Space) : ℝ :=
  sInf {E | ∃ S : Submodule ℂ Wave, Module.finrank ℂ S = n ∧
    ∀ c ∈ S, energy k c ≤ E * ∑ m ∈ c.support, ‖c m‖ ^ 2}

/-- Close enough to the zone's centre, the fifth band rises no faster than the energy of a free
particle of mass `bound`. -/
def Claim (bound : ℝ) : Prop :=
  ∀ᶠ k : Space in nhds 0, bound * (band 5 k - band 5 0) ≤ ‖k‖ ^ 2 / 2
```

## Numerical facts

These assertions were checked in ball arithmetic. The proof assumes them, as the proposition `Facts` about exact real numbers, with their definitions in the namespace `Numerics`. A body of `...` stands for an array in the certificate.

```python
bits = 8836

# ---- Part 1. Trial functions. The proof knows nothing about this part. See solver/digits.py. ----
def keystep(s: Nat) -> Nat: ...
def rowstart(r: Nat) -> Nat: ...
def rowlevel(i: Nat) -> Nat: ...
def kstart(r: Nat) -> Nat: ...
def core(j: Nat, l: Nat) -> Nat: ...
def const(t: Nat, m: Nat) -> Nat: ...
@table(8906755)
def key(s: Nat) -> Nat:
    return keystep(0) if s == 0 else key(s - 1) + keystep(s)
def findsite(t: Nat, lo: Nat, hi: Nat, k: Nat) -> Nat:
    m = (lo + hi) // 2
    return lo if t == 0 else findsite(t - 1, m, hi, k) if key(m) <= k else findsite(t - 1, lo, m, k)
def findrow(t: Nat, lo: Nat, hi: Nat, k: Nat) -> Nat:
    m = (lo + hi) // 2
    return lo if t == 0 else findrow(t - 1, m, hi, k) if kstart(m) <= k else findrow(t - 1, lo, m, k)
def number(a: Nat, b: Nat, c: Nat) -> Nat:
    r = (a + 2) * 260 + b + 2 if a + 2 < 377 and b + 2 < 260 else 0
    k = rowlevel(rowstart(r) + c) * 41266420 + r * 421 + c + 3 if rowstart(r) + c < rowstart(r + 1) else 0
    s = 0 if k == 0 else findsite(24, 0, 8906755, k)
    return s if key(s) == k else 8906755
# A site's first word, and the symmetry that brings the site into the wedge.
def locate(p: Nat) -> Nat:
    y = p // 260 % 521
    z = y - 2 * (p % 260)
    x = y + 2 * (p // 135460)
    u = (x - 11) + (11 - x)
    v = (y - 7) + (7 - y)
    w = (z - 3) + (3 - z)
    hi = max(u, max(v, w))
    lo = min(u, min(v, w))
    mid = u + v + w - hi - lo
    code = (1 if x < 11 else 0) + (2 if y < 7 else 0) + (4 if z < 3 else 0) + (8 if v < w else 0) + (0 if u == hi else 16 if u == mid else 32)
    return 3 * number((hi - mid) // 2, (mid - lo) // 2, lo) + code * 67108864
@table(51068420)
def idx(p: Nat) -> Nat:
    return locate(p) + locate(p + 135460) * 4294967296 if 2 * (p % 260) <= p // 260 % 521 else 0
def signed(v: Nat, r: Nat, i: Nat) -> Nat:
    return (v % 65536 if r % 2 == 0 else 16384 - v % 65536) + (v // 65536 % 65536 if i % 2 == 0 else 16384 - v // 65536 % 65536) * 65536
def turn(u: Nat, v: Nat, old: Nat, e: Nat, kind: Nat) -> Nat:
    x = e // 67108864
    y = x // 2
    z = x // 4
    first = 1 if x < 16 else 0
    second = 2 if x < 32 else 1
    i = x // 16 if kind == 1 else second if x // 8 % 2 == 0 else first
    j = first if x // 8 % 2 == 0 else second
    lo = u if i == 0 else u // 4294967296 if i == 1 else v
    return (signed(u, 0, x + y + z) + signed(u // 4294967296, 0, x + y + z) * 4294967296 if kind == 0 else
        signed(lo, x, y + z) + signed(u if j == 0 else u // 4294967296 if j == 1 else v, y, x + z) * 4294967296 if kind == 1 else
        signed(lo, z, x + y) + signed(old if i == 0 else old // 4294967296 if i == 1 else v // 4294967296, z, x + y) * 4294967296)
# Each equation is scaled by a power of two that brings its diagonal entry close to 2^26.
def exponent(q: Nat) -> Nat:
    return 0 if q > 241459 else 1 if q > 120729 else 2 if q > 60364 else 3 if q > 30182 else 4 if q > 15091 else 5 if q > 7545 else 6 if q > 3772 else 7 if q > 1886 else 8
def limb(t: Nat, m: Nat, q: Nat, e: Nat, which: Nat) -> Nat:
    return 0 if t == 0 else (q * const(0, m) + const(which, m)) * e + limb(t - 1, m + 2, q, e, which) // 67108864
def window(m: Nat, q: Nat, e: Nat, which: Nat) -> Nat:
    return limb(6, m, q, e, which) % 67108864 * 67108864 + limb(5, m + 2, q, e, which) % 67108864
@table(28043128)
def K(back: Nat) -> Nat:
    i = 7010781 - back % 7010782
    r = findrow(18, 0, 217397, i)
    q = (r - 16) // 3 * 8 + (0 if (r - 16) % 3 == 0 else (r - 16) % 3 + 2)
    m = 4 * (i - kstart(r)) + back // 7010782 + 1
    return window(m, 0, 2 ** r, 2) if r < 16 else window(m, q, 2 ** exponent(q), 1)
@table(8906755)
def geo(s: Nat) -> Nat:
    p = key(s) % 41266420
    z = p % 421 - 3
    y = z + 2 * (p // 421 % 260 - 2)
    x = y + 2 * (p // 109460 - 2)
    q = x * x + y * y + z * z
    # Mirror images have the same rounding errors, so sites on the wedge's faces and edges need the second step longer.
    mirrors = (1 if z == 0 else 0) + (1 if y == z else 0) + (1 if x == y else 0)
    r = q if mirrors == 0 else q * 2 // 3 if mirrors == 1 else q // 3
    flags = (9223372036854775808 if s < 189770 or r < 39601 else 0) + (4611686018427387904 if r < 32761 else 0)
    return flags + x + 1024 * y + 1048576 * z + 1073741824 * exponent(q) + 17179869184 * (7010781 - kstart(16 + 3 * (q // 8) + q % 8 // 2))
def shellof(g: Nat) -> Nat:
    x = g % 1024
    y = g // 1024 % 1024
    z = g // 1048576 % 1024
    return x * x + y * y + z * z
def scaleof(g: Nat) -> Nat:
    return 1 + g // 1073741824 % 2 if g // 2147483648 % 8 == 0 else (1 + g // 1073741824 % 2) * (1 + g // 2147483648 % 2 * 3) * (1 + g // 4294967296 % 2 * 15) * (1 + g // 8589934592 % 2 * 255)
def place(g: Nat) -> Nat:
    y = g // 1024 % 1024
    z = g // 1048576 % 1024
    return (g % 1024 - y) // 2 * 135460 + y * 260 + (y - z) // 2 + 543402
# Where the two rows of K start.
def cursor(g: Nat, kind: Nat, m: Nat) -> Nat:
    t = m % 4 * 7010782
    return g // 17179869184 % 268435456 + t - m // 4 + 4294967296 * (7010781 + t - m // 4 - g // 1073741824 % 16 * 90 if kind == 0 else 1023 if kind == 1 else 511)
def times(u: Nat, v: Nat, w: Nat, c: Nat) -> Nat:
    r = (u % 65536 + v % 65536 * 8192 + w % 65536 * 67108864 + 2080366592) % 4294967296
    i = (u // 65536 % 65536 + v // 65536 % 65536 * 8192 + w // 65536 % 65536 * 67108864 + 2080366592) % 4294967296
    return r * (c % 4294967296) // 32 % 67108864 + i * (c % 4294967296) // 32 % 67108864 * 4294967296
# The momentum's part of the residual, in each lane.
def source0(acc: Nat, g: Nat, kind: Nat, u: Nat, v: Nat, w: Nat) -> Nat:
    return acc if kind == 0 else acc + times(u, v, w, (g if kind == 1 else g // 1048576) % 1024 * scaleof(g))
def source1(acc: Nat, g: Nat, kind: Nat, u: Nat, v: Nat, w: Nat, a: Nat, b: Nat) -> Nat:
    e = scaleof(g)
    y = g // 1024 % 1024 * e
    t = acc + (times(u, v, w, y) if kind == 1 else
        times(u, v, w, g % 1024 * e) + times(u // 4294967296, v // 4294967296, w // 4294967296, y) + times(a, a // 4294967296, b, g // 1048576 % 1024 * e))
    return t % 67108864 + t // 4294967296 % 67108864 * 4294967296
# The next digit plus 8192, with eight more bits, from the residual modulo 2^26.
def quotient(v: Nat, t: Nat) -> Nat:
    return ((1099545182208 - v % 4294967296) % 67108864 + t % 4294967296 - 33554432) * 2097152 // t % 4194304
def divisor(g: Nat) -> Nat:
    q = shellof(g)
    return (q * 74606246858 - 162054524535) * scaleof(g) // 1073741824
def finish(w: Nat, lo: Nat, hi: Nat) -> Nat:
    g = geo(w // 3)
    t = divisor(g)
    def digit(v: Nat) -> Nat:
        u = quotient(v, t)
        return (u // 64 if 9223372036854775808 <= g else (u + 128) // 256) % 65536
    return digit(lo) + digit(lo // 4294967296) * 65536 + (hi if w % 3 == 2 else digit(hi) + digit(hi // 4294967296) * 65536) * 4294967296
def amend(w: Nat, g: Nat, first: Nat, lo: Nat, hi: Nat) -> Nat:
    t = divisor(g)
    def digit(u: Nat, v: Nat) -> Nat:
        return (u % 65536 * 64 + quotient(v, t) - 2096992) // 256
    return (digit(first, lo) + digit(first // 65536, lo // 4294967296) * 65536 +
        (first // 4294967296 if w % 3 == 2 else digit(first // 4294967296, hi) + digit(first // 281474976710656, hi // 4294967296) * 65536) * 4294967296)
def given(j: Nat, w: Nat) -> Nat:
    l = w // 3 * 5 + w % 3 * 2
    return core(j, l) + (core(j - 1, l) if w % 3 == 2 else core(j, l + 1)) * 4294967296 + 1152939097061330944
def coarse(v: Nat) -> Nat:
    return (v // 16 % 4096 + v // 1048576 % 4096 * 65536) + (v // 68719476736 % 4096 * 4294967296 + v // 4503599627370496 * 281474976710656)
def widen(w: Nat, v: Nat) -> Nat:
    return v if 9223372036854775808 <= geo(w // 3) else v % 4611686018427387904 * 4
def turned(u: Nat, v: Nat, e: Nat, kind: Nat) -> Nat:
    return turn(coarse(u) + 1729408645591996416, coarse(v) + 1729408645591996416, 2305878194122661888, e, kind) - 1729408645591996416
def neighbour(p: Nat, t: Nat) -> Nat:
    return idx(p - (270399 if t == 0 else 135461 if t == 1 else 405860 if t == 2 else 270920 if t == 3 else 270400 if t == 4 else 135460 if t == 5 else 405859 if t == 6 else 270921 if t == 7 else 134940 if t == 8 else 0 if t == 9 else 405339 if t == 10 else 270401 if t == 11 else 135459 if t == 12 else 521 if t == 13 else 540798 if t == 14 else 405858 if t == 15 else 270922 if t == 16 else 135982 if t == 17 else 541319 if t == 18 else 406381 if t == 19 else 134939 if t == 20 else 1 if t == 21 else 405338 if t == 22 else 270398 if t == 23 else 135462 if t == 24 else 522 if t == 25 else 540799 if t == 26 else 405861 if t == 27 else 270919 if t == 28 else 135981 if t == 29 else 541320 if t == 30 else 406380 if t == 31 else 270139 if t == 32 else 135201 if t == 33 else 135199 if t == 34 else 261 if t == 35 else 405600 if t == 36 else 405598 if t == 37 else 135722 if t == 38 else 135720 if t == 39 else 541059 if t == 40 else 406121 if t == 41 else 406119 if t == 42 else 271181 if t == 43 else 135200 if t == 44 else 405599 if t == 45 else 270661 if t == 46 else 270659 if t == 47 else 135721 if t == 48 else 406120)) % 4294967296
def mixlo0(g: Nat, u0: Nat, u1: Nat, u2: Nat, u3: Nat, u4: Nat, u5: Nat, u6: Nat, u7: Nat, u8: Nat, u9: Nat, u10: Nat, u11: Nat, u12: Nat, v0: Nat, v1: Nat, v2: Nat, v3: Nat, v4: Nat, v5: Nat, v6: Nat, v7: Nat, v8: Nat, v9: Nat, v10: Nat, v11: Nat, v12: Nat) -> Nat:
    r0 = u0 % 65536 + (v0 % 65536) * 8192
    i0 = u0 // 65536 % 65536 + (v0 // 65536 % 65536) * 8192
    r1 = u1 % 65536 + (v1 % 65536) * 8192
    i1 = u1 // 65536 % 65536 + (v1 // 65536 % 65536) * 8192
    r2 = u2 % 65536 + u3 % 65536 + u4 % 65536 + (v2 % 65536 + v3 % 65536 + v4 % 65536) * 8192
    i2 = u2 // 65536 % 65536 + u3 // 65536 % 65536 + u4 // 65536 % 65536 + (v2 // 65536 % 65536 + v3 // 65536 % 65536 + v4 // 65536 % 65536) * 8192
    r3 = u5 % 65536 + u6 % 65536 + u7 % 65536 + (v5 % 65536 + v6 % 65536 + v7 % 65536) * 8192
    i3 = u5 // 65536 % 65536 + u6 // 65536 % 65536 + u7 // 65536 % 65536 + (v5 // 65536 % 65536 + v6 // 65536 % 65536 + v7 // 65536 % 65536) * 8192
    r4 = u8 % 65536 + u9 % 65536 + u10 % 65536 + (v8 % 65536 + v9 % 65536 + v10 % 65536) * 8192
    i4 = u8 // 65536 % 65536 + u9 // 65536 % 65536 + u10 // 65536 % 65536 + (v8 // 65536 % 65536 + v9 // 65536 % 65536 + v10 // 65536 % 65536) * 8192
    r5 = u11 % 65536 + u12 % 65536 + (v11 % 65536 + v12 % 65536) * 8192
    i5 = u11 // 65536 % 65536 + u12 // 65536 % 65536 + (v11 // 65536 % 65536 + v12 // 65536 % 65536) * 8192
    e = scaleof(g) % 1024
    r = (r0 * 16 + i0 * 67108834 + r1 * 16 + i1 * 30 + r2 * 67108857 + i2 * 5 + r3 * 67108857 + i3 * 67108859 + r4 * 67108862 + r5 * 67108854 + 1048540) % 67108864 * e
    i = (i0 * 16 + r0 * 30 + i1 * 16 + r1 * 67108834 + i2 * 67108857 + r2 * 67108859 + i3 * 67108857 + r3 * 5 + i4 * 67108862 + i5 * 67108854 + 1048540) % 67108864 * e
    return r % 67108864 + i % 67108864 * 4294967296
def mixhi0(g: Nat, u0: Nat, u1: Nat, u2: Nat, u3: Nat, u4: Nat, u5: Nat, u6: Nat, u7: Nat, u8: Nat, u9: Nat, u10: Nat, u11: Nat, u12: Nat, v0: Nat, v1: Nat, v2: Nat, v3: Nat, v4: Nat, v5: Nat, v6: Nat, v7: Nat, v8: Nat, v9: Nat, v10: Nat, v11: Nat, v12: Nat) -> Nat:
    r0 = u0 // 4294967296 % 65536 + (v0 // 4294967296 % 65536) * 8192
    i0 = u0 // 4294967296 // 65536 % 65536 + (v0 // 4294967296 // 65536 % 65536) * 8192
    r1 = u1 // 4294967296 % 65536 + (v1 // 4294967296 % 65536) * 8192
    i1 = u1 // 4294967296 // 65536 % 65536 + (v1 // 4294967296 // 65536 % 65536) * 8192
    r2 = u2 // 4294967296 % 65536 + u3 // 4294967296 % 65536 + u4 // 4294967296 % 65536 + (v2 // 4294967296 % 65536 + v3 // 4294967296 % 65536 + v4 // 4294967296 % 65536) * 8192
    i2 = u2 // 4294967296 // 65536 % 65536 + u3 // 4294967296 // 65536 % 65536 + u4 // 4294967296 // 65536 % 65536 + (v2 // 4294967296 // 65536 % 65536 + v3 // 4294967296 // 65536 % 65536 + v4 // 4294967296 // 65536 % 65536) * 8192
    r3 = u5 // 4294967296 % 65536 + u6 // 4294967296 % 65536 + u7 // 4294967296 % 65536 + (v5 // 4294967296 % 65536 + v6 // 4294967296 % 65536 + v7 // 4294967296 % 65536) * 8192
    i3 = u5 // 4294967296 // 65536 % 65536 + u6 // 4294967296 // 65536 % 65536 + u7 // 4294967296 // 65536 % 65536 + (v5 // 4294967296 // 65536 % 65536 + v6 // 4294967296 // 65536 % 65536 + v7 // 4294967296 // 65536 % 65536) * 8192
    r4 = u8 // 4294967296 % 65536 + u9 // 4294967296 % 65536 + u10 // 4294967296 % 65536 + (v8 // 4294967296 % 65536 + v9 // 4294967296 % 65536 + v10 // 4294967296 % 65536) * 8192
    i4 = u8 // 4294967296 // 65536 % 65536 + u9 // 4294967296 // 65536 % 65536 + u10 // 4294967296 // 65536 % 65536 + (v8 // 4294967296 // 65536 % 65536 + v9 // 4294967296 // 65536 % 65536 + v10 // 4294967296 // 65536 % 65536) * 8192
    r5 = u11 // 4294967296 % 65536 + u12 // 4294967296 % 65536 + (v11 // 4294967296 % 65536 + v12 // 4294967296 % 65536) * 8192
    i5 = u11 // 4294967296 // 65536 % 65536 + u12 // 4294967296 // 65536 % 65536 + (v11 // 4294967296 // 65536 % 65536 + v12 // 4294967296 // 65536 % 65536) * 8192
    e = scaleof(g) % 1024
    r = (r0 * 16 + i0 * 67108834 + r1 * 16 + i1 * 30 + r2 * 67108857 + i2 * 5 + r3 * 67108857 + i3 * 67108859 + r4 * 67108862 + r5 * 67108854 + 1048540) % 67108864 * e
    i = (i0 * 16 + r0 * 30 + i1 * 16 + r1 * 67108834 + i2 * 67108857 + r2 * 67108859 + i3 * 67108857 + r3 * 5 + i4 * 67108862 + i5 * 67108854 + 1048540) % 67108864 * e
    return r % 67108864 + i % 67108864 * 4294967296
def mixz0(g: Nat, u0: Nat, u1: Nat, u2: Nat, u3: Nat, u4: Nat, u5: Nat, u6: Nat, u7: Nat, u8: Nat, u9: Nat, u10: Nat, u11: Nat, u12: Nat) -> Nat:
    r0 = u0 % 65536 + (u0 // 4294967296 % 65536) * 8192
    i0 = u0 // 65536 % 65536 + (u0 // 4294967296 // 65536 % 65536) * 8192
    r1 = u1 % 65536 + (u1 // 4294967296 % 65536) * 8192
    i1 = u1 // 65536 % 65536 + (u1 // 4294967296 // 65536 % 65536) * 8192
    r2 = u2 % 65536 + u3 % 65536 + u4 % 65536 + (u2 // 4294967296 % 65536 + u3 // 4294967296 % 65536 + u4 // 4294967296 % 65536) * 8192
    i2 = u2 // 65536 % 65536 + u3 // 65536 % 65536 + u4 // 65536 % 65536 + (u2 // 4294967296 // 65536 % 65536 + u3 // 4294967296 // 65536 % 65536 + u4 // 4294967296 // 65536 % 65536) * 8192
    r3 = u5 % 65536 + u6 % 65536 + u7 % 65536 + (u5 // 4294967296 % 65536 + u6 // 4294967296 % 65536 + u7 // 4294967296 % 65536) * 8192
    i3 = u5 // 65536 % 65536 + u6 // 65536 % 65536 + u7 // 65536 % 65536 + (u5 // 4294967296 // 65536 % 65536 + u6 // 4294967296 // 65536 % 65536 + u7 // 4294967296 // 65536 % 65536) * 8192
    r4 = u8 % 65536 + u9 % 65536 + u10 % 65536 + (u8 // 4294967296 % 65536 + u9 // 4294967296 % 65536 + u10 // 4294967296 % 65536) * 8192
    i4 = u8 // 65536 % 65536 + u9 // 65536 % 65536 + u10 // 65536 % 65536 + (u8 // 4294967296 // 65536 % 65536 + u9 // 4294967296 // 65536 % 65536 + u10 // 4294967296 // 65536 % 65536) * 8192
    r5 = u11 % 65536 + u12 % 65536 + (u11 // 4294967296 % 65536 + u12 // 4294967296 % 65536) * 8192
    i5 = u11 // 65536 % 65536 + u12 // 65536 % 65536 + (u11 // 4294967296 // 65536 % 65536 + u12 // 4294967296 // 65536 % 65536) * 8192
    e = scaleof(g) % 1024
    r = (r0 * 16 + i0 * 67108834 + r1 * 16 + i1 * 30 + r2 * 67108857 + i2 * 5 + r3 * 67108857 + i3 * 67108859 + r4 * 67108862 + r5 * 67108854 + 1048540) % 67108864 * e
    i = (i0 * 16 + r0 * 30 + i1 * 16 + r1 * 67108834 + i2 * 67108857 + r2 * 67108859 + i3 * 67108857 + r3 * 5 + i4 * 67108862 + i5 * 67108854 + 1048540) % 67108864 * e
    return r % 67108864 + i % 67108864 * 4294967296
def again(g: Nat, u0: Nat, u1: Nat, u2: Nat, u3: Nat, u4: Nat, u5: Nat) -> Nat:
    r0 = u0 % 65536
    i0 = u0 // 65536 % 65536
    r1 = u1 % 65536
    i1 = u1 // 65536 % 65536
    r2 = u2 % 65536
    i2 = u2 // 65536 % 65536
    r3 = u3 % 65536
    i3 = u3 // 65536 % 65536
    r4 = u4 % 65536
    i4 = u4 // 65536 % 65536
    r5 = u5 % 65536
    i5 = u5 // 65536 % 65536
    e = scaleof(g) % 1024
    r = (r0 * 67108863 + r1 * 67108863 + i1 * 67108863 + i2 * 67108863 + 67108740) % 67108864 * e + (r0 * 66584576 + i0 * 983040 + r1 * 66584576 + i1 * 66125824 + r2 * 229376 + i2 * 66945024 + r3 * 229376 + i3 * 163840 + r4 * 65536 + r5 * 327680 + 0) // 1024 * e // 65536
    i = (i0 * 67108863 + r0 * 67108863 + i1 * 67108863 + r3 * 67108863 + 67108740) % 67108864 * e + (i0 * 66584576 + r0 * 66125824 + i1 * 66584576 + r1 * 983040 + i2 * 229376 + r2 * 163840 + i3 * 229376 + r3 * 66945024 + i4 * 65536 + i5 * 327680 + 0) // 1024 * e // 65536
    return r % 67108864 + i % 67108864 * 4294967296
def maclo(acc: Nat, x: Nat, y: Nat, z: Nat, u0: Nat, u1: Nat, u2: Nat, u3: Nat, u4: Nat, u5: Nat, u6: Nat, u7: Nat) -> Nat:
    k0 = x // 8192 % 549755813888
    k1 = x % 549755813888
    k2 = x % 67108864 * 8192 + y // 549755813888 % 8192
    k3 = x % 8192 * 67108864 + y // 67108864 % 67108864
    k4 = y // 8192 % 549755813888
    k5 = y % 549755813888
    k6 = y % 67108864 * 8192 + z // 549755813888 % 8192
    k7 = y % 8192 * 67108864 + z // 67108864 % 67108864
    c = 1152921504606851072 - (((k0 + k1) + (k2 + k3)) + ((k4 + k5) + (k6 + k7))) % 4294967296 * 8192
    return acc + (((((u0 % 65536 * k0 + u1 % 65536 * k1) + (u2 % 65536 * k2 + u3 % 65536 * k3)) + ((u4 % 65536 * k4 + u5 % 65536 * k5) + (u6 % 65536 * k6 + u7 % 65536 * k7))) + c) // 8192 % 67108864 + ((((u0 // 65536 % 65536 * k0 + u1 // 65536 % 65536 * k1) + (u2 // 65536 % 65536 * k2 + u3 // 65536 % 65536 * k3)) + ((u4 // 65536 % 65536 * k4 + u5 // 65536 % 65536 * k5) + (u6 // 65536 % 65536 * k6 + u7 // 65536 % 65536 * k7))) + c) // 8192 % 67108864 * 4294967296)
def machi(acc: Nat, x: Nat, y: Nat, z: Nat, u0: Nat, u1: Nat, u2: Nat, u3: Nat, u4: Nat, u5: Nat, u6: Nat, u7: Nat) -> Nat:
    k0 = x // 8192 % 549755813888
    k1 = x % 549755813888
    k2 = x % 67108864 * 8192 + y // 549755813888 % 8192
    k3 = x % 8192 * 67108864 + y // 67108864 % 67108864
    k4 = y // 8192 % 549755813888
    k5 = y % 549755813888
    k6 = y % 67108864 * 8192 + z // 549755813888 % 8192
    k7 = y % 8192 * 67108864 + z // 67108864 % 67108864
    c = 1152921504606851072 - (((k0 + k1) + (k2 + k3)) + ((k4 + k5) + (k6 + k7))) % 4294967296 * 8192
    return acc + (((((u0 // 4294967296 % 65536 * k0 + u1 // 4294967296 % 65536 * k1) + (u2 // 4294967296 % 65536 * k2 + u3 // 4294967296 % 65536 * k3)) + ((u4 // 4294967296 % 65536 * k4 + u5 // 4294967296 % 65536 * k5) + (u6 // 4294967296 % 65536 * k6 + u7 // 4294967296 % 65536 * k7))) + c) // 8192 % 67108864 + ((((u0 // 4294967296 // 65536 % 65536 * k0 + u1 // 4294967296 // 65536 % 65536 * k1) + (u2 // 4294967296 // 65536 % 65536 * k2 + u3 // 4294967296 // 65536 % 65536 * k3)) + ((u4 // 4294967296 // 65536 % 65536 * k4 + u5 // 4294967296 // 65536 % 65536 * k5) + (u6 // 4294967296 // 65536 % 65536 * k6 + u7 // 4294967296 // 65536 % 65536 * k7))) + c) // 8192 % 67108864 * 4294967296)
def second(w: Nat, g: Nat, first: Nat, u0: Nat, u1: Nat, u2: Nat, u3: Nat, u4: Nat, u5: Nat) -> Nat:
    return amend(w, g, first, again(g, u0, u1, u2, u3, u4, u5), again(g, u0 // 4294967296, u1 // 4294967296, u2 // 4294967296, u3 // 4294967296, u4 // 4294967296, u5 // 4294967296))
def macnu(acc: Nat, k: Nat, u0: Nat, u1: Nat, u2: Nat, u3: Nat, u4: Nat, u5: Nat, u6: Nat, u7: Nat) -> Nat:
    x = K(k // 4294967296)
    y = K(k // 4294967296 - 1)
    z = K(k // 4294967296 - 2)
    k0 = x // 8192 % 549755813888
    k1 = x % 549755813888
    k2 = x % 67108864 * 8192 + y // 549755813888 % 8192
    k3 = x % 8192 * 67108864 + y // 67108864 % 67108864
    k4 = y // 8192 % 549755813888
    k5 = y % 549755813888
    k6 = y % 67108864 * 8192 + z // 549755813888 % 8192
    k7 = y % 8192 * 67108864 + z // 67108864 % 67108864
    c = 1152921504606851072 - (((k0 + k1) + (k2 + k3)) + ((k4 + k5) + (k6 + k7))) % 4294967296 * 8192
    return acc % 67108864 + acc // 4294967296 % 67108864 * 4294967296 + (((((u0 % 65536 * k0 + u1 % 65536 * k1) + (u2 % 65536 * k2 + u3 % 65536 * k3)) + ((u4 % 65536 * k4 + u5 % 65536 * k5) + (u6 % 65536 * k6 + u7 % 65536 * k7))) + c) // 8192 % 67108864 + ((((u0 // 65536 % 65536 * k0 + u1 // 65536 % 65536 * k1) + (u2 // 65536 % 65536 * k2 + u3 // 65536 % 65536 * k3)) + ((u4 // 65536 % 65536 * k4 + u5 // 65536 % 65536 * k5) + (u6 // 65536 % 65536 * k6 + u7 // 65536 % 65536 * k7))) + c) // 8192 % 67108864 * 4294967296)
# F_j only brings the next 512 words of each table into the cache.
def F0(w: Nat) -> Nat:
    return 0
def C0(w: Nat, k: Nat, x: Nat, lo: Nat, hi: Nat) -> Nat:
    return finish(w, lo, hi)
def E1(w: Nat) -> Nat:
    g = geo(w // 3)
    p = place(g)
    kind = w % 3
    own = w - kind
    src = own - 0 if kind != 0 else w + 1
    s1 = 2305878194122661888
    s2 = 2305878194122661888
    s3 = 2305878194122661888
    s4 = 2305878194122661888
    k = cursor(g, kind, 7)
    x = K(k % 4294967296)
    e18 = idx(p - 541319)
    a18 = e18 % 4294967296
    a6 = e18 // 4294967296
    e19 = idx(p - 406381)
    a19 = e19 % 4294967296
    a7 = e19 // 4294967296
    e30 = idx(p - 541320)
    a30 = e30 % 4294967296
    a2 = e30 // 4294967296
    e31 = idx(p - 406380)
    a31 = e31 % 4294967296
    a3 = e31 // 4294967296
    … (67 more lines like those above)
    a44 = e44 % 4294967296
    u0x0 = 9223231297218904063
    u0x1 = 9223231297218904063
    u0x2 = 9223231297218904063
    u0x3 = 9223231297218904063
    u0x4 = 9223231297218904063
    u0x5 = 9223231297218904063
    u0x6 = 9223231297… (the rest is unrolled code or a table)
@table(70)
def T1(back: Nat) -> Nat:
    w = 69 - back
    return 9223512776490647552 if back == 0 or w % 512 == 0 and F0(w) == 1 else given(1, w) % 4611686018427387904 * 4 if w < 5055 else E1(w)
def A1(w: Nat, own: Nat) -> Nat:
    return T1(69 - w) if min(w, own) < 69 or 69 <= w else widen(w, E1(w))
def V1(t: Nat, last: Nat, p: Nat, w: Nat) -> Nat:
    e = neighbour(p, last - t)
    kind = w % 3
    v = coarse(A1(e + kind, w)) if e < 67108864 else turned(A1(e % 67108864 + min(kind, 1), w), 0 if kind == 0 else A1(e % 67108864 + 2, w), e, kind)
    return v if t == 0 else v + V1(t - 1, last, p, w)
def D1(w: Nat) -> Nat:
    g = geo(w // 3)
    p = place(g)
    u0 = V1(3, 3, p, w)
    u1 = V1(3, 7, p, w)
    u2 = V1(11, 19, p, w) if 13835058055282163712 <= g else 6917634582367985664
    u3 = V1(11, 31, p, w) if 13835058055282163712 <= g else 6917634582367985664
    u4 = V1(11, 43, p, w) if 13835058055282163712 <= g else 6917634582367985664
    u5 = V1(5, 49, p, w) if 13835058055282163712 <= g else 3458817291183992832
    return second(w, g, A1(w, w), u0, u1, u2, u3, u4, u5)
@table(73)
def L1(back: Nat) -> Nat:
    w = 72 - back
    return 2305878194122661888 if 69 <= w else given(1, w) if w < 5055 else D1(w) if w < 2972187 and 9223372036854775808 <= geo(w // 3) else 0 if w % 512 == 0 and F0(w) == 1 else E1(w)
def P1(t: Nat, m: Nat) -> Nat:
    return 0 if t == 0 else max(max(max(L1(m), L1(m - 8)), max(L1(m - 16), L1(m - 24))), P1(t - 1, m - 32))
def F1(w: Nat) -> Nat:
    return max(F0(w), P1(16, 72 - (w - 511))) if w < 69 else 0
def N1(kind: Nat, e: Nat) -> Nat:
    w = e % 67108864
    return L1(72 - kind - e) if e < 67108864 else turn(L1(72 - min(kind, 1) - w), L1(72 - 2 - w), 2305878194122661888, e, kind)
def Q1(kind: Nat, a: Nat, b: Nat, c: Nat, d: Nat) -> Nat:
    t = 72 - kind
    return 18446744073709551615 - L1(t - a) - L1(t - b) - L1(t - c) - L1(t - d) if max(max(a, b), max(c, d)) < 67108864 else 18446744073709551615 - N1(kind, a) - N1(kind, b) - N1(kind, c) - N1(kind, d)
def C1(w: Nat, k: Nat, x: Nat, lo: Nat, hi: Nat) -> Nat:
    y = K(k % 4294967296 - 1)
    z = K(k % 4294967296 - 2)
    u0 = L1(72 - w)
    a = maclo(lo, x, y, z, 2305878194122661888, 2305878194122661888, 2305878194122661888, 2305878194122661888, 2305878194122661888, 2305878194122661888, 2305878194122661888, u0)
    b = hi if k < 2199023255552 else machi(hi if k < 4398046511104 else macnu(hi, k, 2305878194122661888, 2305878194122661888, 2305878194122661888, 2305878194122661888, 2305878194122661888, 2305878194122661888, 2305878194122661888, u0), x, y, z, 2305878194122661888, 2305878194122661888, 2305878194122661888, 2305878194122661888, 2305878194122661888, 2305878194122661888, 2305878194122661888, u0)
    return C0(w, k - 8589934594, z, a, b) if w < 0 else finish(w, a, b)
def E2(w: Nat) -> Nat:
    g = geo(w // 3)
    p = place(g)
    kind = w % 3
    own = w - kind
    src = own - 0 if kind != 0 else w + 1
    s1 = L1(72 - src)
    s2 = 2305878194122661888
    s3 = 2305878194122661888
    s4 = L1(72 - 2 - own)
    k = cursor(g, kind, 0)
    x = K(k % 4294967296)
    e18 = idx(p - 541319)
    a18 = e18 % 4294967296
    a6 = e18 // 4294967296
    e19 = idx(p - 406381)
    a19 = e19 % 4294967296
    a7 = e19 // 4294967296
    e30 = idx(p - 541320)
    a30 = e30 % 4294967296
    a2 = e30 // 4294967296
    e31 = idx(p - 406380)
    a31 = e31 % 4294967296
    a3 = e31 // 4294967296
    … (67 more lines like those above)
    a44 = e44 % 4294967296
    u0x0 = Q1(kind, a0, a1, a2, a3)
    u0x1 = Q1(kind, a4, a5, a6, a7)
    u0x2 = Q1(kind, a8, a9, a10, a11)
    u0x3 = Q1(kind, a12, a13, a14, a15)
    u0x4 = Q1(kind, a16, a17, a18, a19)
    u0x5 = Q1(kind, a20, a2… (the rest is unrolled code or a table)
# Left out here: 35 repetitive lines, which define T2, A2, V2, D2, L2, P2, F2, N2, Q2.

def C2(w: Nat, k: Nat, x: Nat, lo: Nat, hi: Nat) -> Nat:
    y = K(k % 4294967296 - 1)
    z = K(k % 4294967296 - 2)
    u0 = L2(208 - w)
    u1 = u0 // 4294967296 if k < 2199023255552 else L1(72 - w)
    a = maclo(lo, x, y, z, 2305878194122661888, 2305878194122661888, 2305878194122661888, 2305878194122661888, 2305878194122661888, 2305878194122661888, u0, u1)
    b = hi if k < 2199023255552 else machi(hi if k < 4398046511104 else macnu(hi, k, 2305878194122661888, 2305878194122661888, 2305878194122661888, 2305878194122661888, 2305878194122661888, 2305878194122661888, u0, u1), x, y, z, 2305878194122661888, 2305878194122661888, 2305878194122661888, 2305878194122661888, 2305878194122661888, 2305878194122661888, u0, u1)
    return C0(w, k - 8589934594, z, a, b) if w < 0 else finish(w, a, b)
# Left out here: 156 repetitive lines, which define E3, T3, A3, V3, D3, L3, P3, F3, N3, Q3.

def C3(w: Nat, k: Nat, x: Nat, lo: Nat, hi: Nat) -> Nat:
    y = K(k % 4294967296 - 1)
    z = K(k % 4294967296 - 2)
    u0 = L3(408 - w)
    u1 = u0 // 4294967296 if k < 2199023255552 else L2(208 - w)
    u2 = L1(72 - w)
    a = maclo(lo, x, y, z, 2305878194122661888, 2305878194122661888, 2305878194122661888, 2305878194122661888, 2305878194122661888, u0, u1, u2)
    b = hi if k < 2199023255552 else machi(hi if k < 4398046511104 else macnu(hi, k, 2305878194122661888, 2305878194122661888, 2305878194122661888, 2305878194122661888, 2305878194122661888, u0, u1, u2), x, y, z, 2305878194122661888, 2305878194122661888, 2305878194122661888, 2305878194122661888, 2305878194122661888, u0, u1, u2)
    return C0(w, k - 8589934594, z, a, b) if w < 0 else finish(w, a, b)
def E4(w: Nat) -> Nat:
    g = geo(w // 3)
    p = place(g)
    kind = w % 3
    own = w - kind
    src = own - 0 if kind != 0 else w + 1
    s1 = L3(408 - src)
    s2 = L2(208 - src)
    s3 = L1(72 - src)
    s4 = L3(408 - 2 - own)
    k = cursor(g, kind, 2)
    x = K(k % 4294967296)
    e18 = idx(p - 541319)
    a18 = e18 % 4294967296
    a6 = e18 // 4294967296
    e19 = idx(p - 406381)
    a19 = e19 % 4294967296
    a7 = e19 // 4294967296
    e30 = idx(p - 541320)
    a30 = e30 % 4294967296
    a2 = e30 // 4294967296
    e31 = idx(p - 406380)
    a31 = e31 % 4294967296
    a3 = e31 // 4294967296
    … (67 more lines like those above)
    a44 = e44 % 4294967296
    u0x0 = Q3(kind, a0, a1, a2, a3)
    u0x1 = Q3(kind, a4, a5, a6, a7)
    u0x2 = Q3(kind, a8, a9, a10, a11)
    u0x3 = Q3(kind, a12, a13, a14, a15)
    u0x4 = Q3(kind, a16, a17, a18, a19)
    u0x5 = Q3(kind, a20, a21, a22, a23… (the rest is unrolled code or a table)
# Left out here: 35 repetitive lines, which define T4, A4, V4, D4, L4, P4, F4, N4, Q4.

def C4(w: Nat, k: Nat, x: Nat, lo: Nat, hi: Nat) -> Nat:
    y = K(k % 4294967296 - 1)
    z = K(k % 4294967296 - 2)
    u0 = L4(720 - w)
    u1 = u0 // 4294967296 if k < 2199023255552 else L3(408 - w)
    u2 = L2(208 - w)
    u3 = u2 // 4294967296 if k < 2199023255552 else L1(72 - w)
    a = maclo(lo, x, y, z, 2305878194122661888, 2305878194122661888, 2305878194122661888, 2305878194122661888, u0, u1, u2, u3)
    b = hi if k < 2199023255552 else machi(hi if k < 4398046511104 else macnu(hi, k, 2305878194122661888, 2305878194122661888, 2305878194122661888, 2305878194122661888, u0, u1, u2, u3), x, y, z, 2305878194122661888, 2305878194122661888, 2305878194122661888, 2305878194122661888, u0, u1, u2, u3)
    return C0(w, k - 8589934594, z, a, b) if w < 0 else finish(w, a, b)
# Left out here: 323 repetitive lines, which define E5, T5, A5, V5, D5, L5, P5, F5, N5, Q5, C5, E6 and more.

def C6(w: Nat, k: Nat, x: Nat, lo: Nat, hi: Nat) -> Nat:
    y = K(k % 4294967296 - 1)
    z = K(k % 4294967296 - 2)
    u0 = L6(1672 - w)
    u1 = u0 // 4294967296 if k < 2199023255552 else L5(1152 - w)
    u2 = L4(720 - w)
    u3 = u2 // 4294967296 if k < 2199023255552 else L3(408 - w)
    u4 = L2(208 - w)
    u5 = u4 // 4294967296 if k < 2199023255552 else L1(72 - w)
    a = maclo(lo, x, y, z, 2305878194122661888, 2305878194122661888, u0, u1, u2, u3, u4, u5)
    b = hi if k < 2199023255552 else machi(hi if k < 4398046511104 else macnu(hi, k, 2305878194122661888, 2305878194122661888, u0, u1, u2, u3, u4, u5), x, y, z, 2305878194122661888, 2305878194122661888, u0, u1, u2, u3, u4, u5)
    return C0(w, k - 8589934594, z, a, b) if w < 0 else finish(w, a, b)
# Left out here: 325 repetitive lines, which define E7, T7, A7, V7, D7, L7, P7, F7, N7, Q7, C7, E8 and more.

def C8(w: Nat, k: Nat, x: Nat, lo: Nat, hi: Nat) -> Nat:
    y = K(k % 4294967296 - 1)
    z = K(k % 4294967296 - 2)
    u0 = L8(3112 - w)
    u1 = u0 // 4294967296 if k < 2199023255552 else L7(2320 - w)
    u2 = L6(1672 - w)
    u3 = u2 // 4294967296 if k < 2199023255552 else L5(1152 - w)
    u4 = L4(720 - w)
    u5 = u4 // 4294967296 if k < 2199023255552 else L3(408 - w)
    u6 = L2(208 - w)
    u7 = u6 // 4294967296 if k < 2199023255552 else L1(72 - w)
    a = maclo(lo, x, y, z, u0, u1, u2, u3, u4, u5, u6, u7)
    b = hi if k < 2199023255552 else machi(hi if k < 4398046511104 else macnu(hi, k, u0, u1, u2, u3, u4, u5, u6, u7), x, y, z, u0, u1, u2, u3, u4, u5, u6, u7)
    return C0(w, k - 8589934594, z, a, b) if w < 0 else finish(w, a, b)
# Left out here: 1332 repetitive lines, which define E9, T9, A9, V9, D9, L9, P9, F9, N9, Q9, C9, E10 and more.

def Cone16(w: Nat, k: Nat, x: Nat, lo: Nat, hi: Nat) -> Nat:
    back = 4016 - w
    y = K(k % 4294967296 - 1)
    z = K(k % 4294967296 - 2)
    u0 = L16(back + 10752)
    u1 = u0 // 4294967296
    u2 = L14(back + 6856)
    u3 = u2 // 4294967296
    u4 = L12(back + 3648)
    u5 = u4 // 4294967296
    u6 = L10(back + 1056)
    u7 = u6 // 4294967296
    k0 = x // 8192 % 549755813888
    k1 = x % 549755813888
    k2 = x % 67108864 * 8192 + y // 549755813888 % 8192
    k3 = x % 8192 * 67108864 + y // 67108864 % 67108864
    k4 = y // 8192 % 549755813888
    k5 = y % 549755813888
    k6 = y % 67108864 * 8192 + z // 549755813888 % 8192
    k7 = y % 8192 * 67108864 + z // 67108864 % 67108864
    c = 1152921504606851072 - (((k0 + k1) + (k2 + k3)) + ((k4 + k5) + (k6 + k7))) % 4294967296 * 8192
    a = lo + (((((u0 % 65536 * k0 + u1 % 65536 * k1) + (u2 % 65536 * k2 + u3 % 65536 * k3)) + ((u4 % 65536 * k4 + u5 % 65536 * k5) + (u6 % 65536 * k6 + u7 % 65536 * k7))) + c) // 8192 % 67108864 + ((((u0 // 65536 % 65536 * k0 + u1 // 65536 % 65536 * k1) + (u2 // 65536 % 65536 * k2 + u3 // 65536 % 65536 * k3)) + ((u4 // 65536 % 65536 * k4 + u5 // 65536 % 65536 * k5) + (u6 // 65536 % 65536 * k6 + u7 // 65536 % 65536 * k7))) + c) // 8192 % 67108864 * 4294967296)
    return C8(w, k - 8589934594, z, a, hi)
# Left out here: 25 repetitive lines, which define Ctwo16.

def C16(w: Nat, k: Nat, x: Nat, lo: Nat, hi: Nat) -> Nat:
    return Clast16(w, k, x, lo, hi) if 3108 <= w else Cone16(w, k, x, lo, hi) if k < 2199023255552 else Ctwo16(w, k, x, lo, hi)
# Left out here: 55280 repetitive lines, which define E17, T17, A17, V17, D17, L17, P17, F17, N17, Q17, C17, E18 and more.

def pick(v: Nat, l: Nat) -> Nat:
    u = v if l % 4 < 2 else v // 4294967296
    return (u if l % 2 == 0 else u // 65536) % 65536
def four(l: Nat, a: Nat, b: Nat, c: Nat, d: Nat) -> Nat:
    return pick(a, l) + 8192 * (pick(b, l) + 8192 * (pick(c, l) + 8192 * pick(d, l)))
@table(88)
def worth(t: Nat) -> Real:
    return real(2) ** (52 * t)
@table(45)
def ones(t: Nat) -> Real:
    return 0 if t == 0 else ones(t - 1) * worth(2) + 4504149450301440 * (worth(1) + 1)
def R8(l: Nat) -> Real:
    w = l // 4
    v = four(l, L4(720 - w), L3(408 - w), L2(208 - w), L1(72 - w)) * worth(83) + four(l, L8(3112 - w), L7(2320 - w), L6(1672 - w), L5(1152 - w)) * worth(82)
    return v
# Left out here: 164 repetitive lines, which define R16, R24, R32, R40, R48, R56, R64, R72, R80, R88, R96, R104 and more.

def lookup(a: Nat, b: Nat, c: Nat) -> Nat:
    y = c + 2 * b + 7
    return idx(((a + 2) * 521 + y) * 260 + b + 2) % 67108864 if a + 2 < 377 and b + 2 < 260 and y < 521 else 26720265
def amp(f: Nat, u: Nat, v: Nat, w: Nat) -> Real:
    hi = max(u, v)
    lo = min(u, w)
    mid = u + v + w - hi - lo
    e = lookup((hi - mid) // 2, (mid - lo) // 2, lo)
    l = 4 * e + f % 2 + (0 if f < 2 else 2 if 8 <= f else 4 if u == hi else 6 if u == mid else 8)
    return R336(l) - ones((336 - key(e // 3) // 41266420) // 8 + 1) if e < 26720265 else 0
# Adding and subtracting this drops the bits of a constant that a site with small amplitudes doesn't need.
@table(337)
def power(j: Nat) -> Real:
    return real(2) ** (26 * j)
def slack(a: Nat, b: Nat, c: Nat) -> Real:
    e = lookup(a, b, c)
    return power(key(e // 3) // 41266420 if e < 26720265 else 336)

# ---- Part 2. The facts that the proof uses. ----
par_side = 533 / 50
par_v3 = -23 / 200
par_v8 = 1 / 200
par_v11 = 3 / 100
par_w3 = 7 / 200
par_w4 = 1 / 40
par_w11 = 1 / 200
scale = 400 / 1
coef0 = -16 / 1
coef1 = -30 / 1
coef2 = 7 / 1
coef3 = 5 / 1
coef4 = 2 / 1
coef5 = 10 / 1
unit = 2 * pi ** 2 / par_side ** 2
def piece(i: Nat) -> Real: ...
def first_piece(i: Nat) -> Nat: ...
def big(i: Nat) -> Real:
    return sum(piece(first_piece(i) + t) * real(2) ** (48 * t) for t in range(first_piece(i + 1) - first_piece(i))) / 65536
kappa = scale * unit
level = big(0) / real(2) ** 4704
nu = big(1) / real(2) ** 4704
reach = 249
blocks = 14
size = 27
tolerance = real(21590020)
marker = real(2) ** 8836

# The trial functions, symmetric by construction. The coordinates x, y and z have 11 added to them.
def near(r: Nat, u: Nat, v: Nat, w: Nat) -> Nat:
    return 1 if u <= 3 * r and v <= 3 * r and w <= 3 * r and u + v + w <= 5 * r else 0
def away(x: Nat) -> Nat:
    return (x - 11) + (11 - x)
def sign(x: Nat) -> Real:
    return 1 if 11 < x else -1 if x < 11 else 0
def scalar(f: Nat, u: Nat, v: Nat, w: Nat) -> Real:
    hi = max(u, max(v, w))
    lo = min(u, min(v, w))
    return amp(f, hi, u + v + w - hi - lo, lo) if near(reach, u, v, w) == 1 else 0
def axial(f: Nat, u: Nat, v: Nat, w: Nat) -> Real:
    return amp(f, u, max(v, w), min(v, w)) if near(reach, u, v, w) == 1 else 0
def even(f: Nat, x: Nat, y: Nat, z: Nat) -> Real:
    return (scalar(f, away(x), away(y), away(z)) if f % 2 == 0 else
        sign(x) * sign(y) * sign(z) * scalar(f, away(x), away(y), away(z)))
def odd(f: Nat, x: Nat, y: Nat, z: Nat) -> Real:
    return (sign(x) * axial(2, away(x), away(y), away(z)) if f % 2 == 0 else
        sign(y) * sign(z) * axial(3, away(x), away(y), away(z)))
def field(f: Nat, a: Nat, b: Nat, c: Nat) -> Real:
    x = c + 2 * b + 2 * a
    y = c + 2 * b + 4
    z = c + 8
    return even(f, x, y, z) if f < 2 or 8 <= f else odd(f, x, y, z) if f < 4 else odd(f, y, z, x) if f < 6 else odd(f, z, x, y)

# The wedge's site (a, b, c) is the reciprocal lattice vector (c + 2b + 2a, c + 2b, c).
def live(a: Nat, b: Nat, c: Nat) -> Nat:
    return near(reach + 1, c + 2 * b + 2 * a, c + 2 * b, c)
def weight(a: Nat, b: Nat, c: Nat) -> Nat:
    return (8 if c != 0 else 4 if b != 0 else 2 if a != 0 else 1) * ((6 if b != 0 else 3) if a != 0 else (3 if b != 0 else 1))
def diagonal(a: Nat, b: Nat, c: Nat) -> Real:
    return kappa * ((c + 2 * b + 2 * a) ** 2 + (c + 2 * b) ** 2 + c ** 2) - level
def act(t: Real, p: Real, p0: Real, p1: Real, p2: Real, p3: Real, q0: Real, q1: Real, q2: Real, q3: Real, p4: Real, p5: Real) -> Real:
    return t * p + (coef0 * (p0 + p1) + coef1 * (q0 - q1) + coef2 * (p2 + p3) + coef3 * (q2 - q3) + coef4 * p4 + coef5 * p5)
# A site's term in the stationary functional, or the marker if one of its ten residuals is too large.
def judge(a: Nat, b: Nat, c: Nat, n: Real, p0: Real, p1: Real, p2: Real, p3: Real, p4: Real, p5: Real, p6: Real, p7: Real, p8: Real, p9: Real, q0: Real, q1: Real, q2: Real, q3: Real, q4: Real, q5: Real, q6: Real, q7: Real, q8: Real, q9: Real) -> Real:
    x = (c + 2 * b + 2 * a) / 32
    y = (c + 2 * b) / 32
    z = c / 32
    limit = min(tolerance, diagonal(a, b, c) + level + 2 * scale)
    r2 = q2 + x * p0
    r3 = q3 + x * p1
    r4 = q4 + y * p0
    r5 = q5 + y * p1
    r6 = q6 + z * p0
    r7 = q7 + z * p1
    r8 = q8 + (x * p2 + y * p4 + z * p6) - n * p0
    r9 = q9 + (x * p3 + y * p5 + z * p7) - n * p1
    return (p8 * q0 + p9 * q1 + p2 * r2 + p3 * r3 + p4 * r4 + p5 * r5 + p6 * r6 + p7 * r7 + p0 * r8 + p1 * r9
        if abs(q0) <= limit and abs(q1) <= limit and abs(r2) <= limit and abs(r3) <= limit and abs(r4) <= limit and abs(r5) <= limit and abs(r6) <= limit and abs(r7) <= limit and abs(r8) <= limit and abs(r9) <= limit else marker)
# The next two functions are never run. They say what the tables in a block compute.
def site(a: Nat, b: Nat, c: Nat) -> Real:
    def ring0(f: Nat) -> Real:
        return field(f, a + 2, b + 3, c + 2) + field(f, a + 3, b + 1, c + 4) + field(f, a + 1, b + 2, c + 4) + field(f, a + 2, b + 2, c + 2)
    def ring1(f: Nat) -> Real:
        return field(f, a + 2, b + 2, c + 4) + field(f, a + 3, b + 2, c + 2) + field(f, a + 1, b + 3, c + 2) + field(f, a + 2, b + 1, c + 4)
    def ring2(f: Nat) -> Real:
        return field(f, a + 3, b + 2, c + 4) + field(f, a + 4, b + 2, c + 2) + field(f, a + 1, b + 3, c + 4) + field(f, a + 2, b + 1, c + 6) + field(f, a + 3, b + 3, c + 0) + field(f, a + 4, b + 1, c + 2) + field(f, a + 0, b + 4, c + 2) + field(f, a + 1, b + 4, c + 0) + field(f, a + 2, b + 0, c + 6) + field(f, a + 3, b + 0, c + 4) + field(f, a + 0, b + 3, c + 2) + field(f, a + 1, b + 1, c + 4)
    def ring3(f: Nat) -> Real:
        return field(f, a + 3, b + 3, c + 2) + field(f, a + 4, b + 1, c + 4) + field(f, a + 1, b + 4, c + 2) + field(f, a + 2, b + 4, c + 0) + field(f, a + 3, b + 0, c + 6) + field(f, a + 4, b + 0, c + 4) + field(f, a + 0, b + 3, c + 4) + field(f, a + 1, b + 1, c + 6) + field(f, a + 2, b + 3, c + 0) + field(f, a + 3, b + 1, c + 2) + field(f, a + 0, b + 2, c + 4) + field(f, a + 1, b + 2, c + 2)
    def ring4(f: Nat) -> Real:
        return field(f, a + 2, b + 3, c + 3) + field(f, a + 3, b + 1, c + 5) + field(f, a + 3, b + 3, c + 1) + field(f, a + 4, b + 1, c + 3) + field(f, a + 1, b + 2, c + 5) + field(f, a + 1, b + 4, c + 1) + field(f, a + 3, b + 0, c + 5) + field(f, a + 3, b + 2, c + 1) + field(f, a + 0, b + 3, c + 3) + field(f, a + 1, b + 1, c + 5) + field(f, a + 1, b + 3, c + 1) + field(f, a + 2, b + 1, c + 3)
    def ring5(f: Nat) -> Real:
        return field(f, a + 3, b + 2, c + 3) + field(f, a + 1, b + 3, c + 3) + field(f, a + 2, b + 1, c + 5) + field(f, a + 2, b + 3, c + 1) + field(f, a + 3, b + 1, c + 3) + field(f, a + 1, b + 2, c + 3)
    pad = slack(a, b, c)
    t = diagonal(a, b, c) + pad - pad
    p0x0 = ring0(0)
    p0x1 = ring1(0)
    p0x2 = ring2(0)
    p0x3 = ring3(0)
    p1x0 = ring0(1)
    p1x1 = ring1(1)
    … (33 more lines like those above)
    p9x3 = ring3(9)
    return judge(a, b, c, nu + pad - pad, field(0, a + 2, b + 2, c + 3), field(1, a + 2, b + 2, c + 3), field(2, a + 2, b + 2, c + 3), field(3, a + 2, b + 2, c + 3), field(4, a + 2, b + 2, c + 3), field(5, a + 2, b + 2, c + 3), field(6, a + 2, b + 2, c + 3), field(7, a + 2, b + 2, c + 3), field(8, a + 2, b + 2, c + 3), field(9, a + 2, b + 2, c + 3), act(t, field(0, a + 2, b + 2, c + 3), p0x0, p0x1, p0x2, p0x3, p1x1, p1x0, p1x3, p1x2, ring4(0), ring5(0)), act(t, field(1, a + 2, b + 2, c + 3), p1x0, p1x1, p1x2, p1x3, p0x0, p0x1, p0x2, p0x3, ring4(1), ring5(1)), act(t, field(2, a + 2, b + 2, c + 3), p2x0, p2x1, p2x2, p2x3, p3x1, p3x0, p3x3, p3x2, ring4(2), ring5(2)), act(t, field(3, a + 2, b + 2, c + 3), p3x0, p3x1, p3x2, p3x3, p2x0, p2x1, p2x2, p2x3, ring4(3), ring5(3)), act(t, field(4, a + 2, b + 2, c + 3), p4x0, p4x1, p4x2, p4x3, p5x1, p5x0, p5x3, p5x2, ring4(4), ring5(4)), act(t, field(5, a + 2, b + 2, c + 3), p5x0, p5x1, p5x2, p5x3, p4x0, p4x1, p4x2, p4x3, ring4(5), ring5(5)), act(t, field(6, a + 2, b + 2, c + 3), p6x0, p6x1, p6x2, p6x3, p7x1, p7x0, p7x3, p7x2, ring4(6), ring5(6)), act(t, field(7, a + 2, b + 2, c + 3), p7x0, p7x1, p7x2, p7x3, p6x0, p6x1, p6x2, p6x3, ring4(7), ring5(7)), act(t, field(8, a + 2, b + 2, c + 3), p8x0, p8x1, p8x2, p8x3, p9x1, p9x0, p9x3, p9x2, ring4(8), ring5(8)), act(t, field(9, a + 2, b + 2, c + 3), p9x0, p9x1, p9x2, p9x3, p8x0, p8x1, p8x2, p8x3, ring4(9), ring5(9)))
def summand(t: Nat, a: Nat, b: Nat, c: Nat) -> Real:
    return weight(a, b, c) * (site(a, b, c) if t == 0 else field(0, a + 2, b + 2, c + 3) * field(0, a + 2, b + 2, c + 3) + field(1, a + 2, b + 2, c + 3) * field(1, a + 2, b + 2, c + 3) if t == 1 else field(2, a + 2, b + 2, c + 3) * field(2, a + 2, b + 2, c + 3) + field(3, a + 2, b + 2, c + 3) * field(3, a + 2, b + 2, c + 3) + (field(4, a + 2, b + 2, c + 3) * field(4, a + 2, b + 2, c + 3) + field(5, a + 2, b + 2, c + 3) * field(5, a + 2, b + 2, c + 3)) + (field(6, a + 2, b + 2, c + 3) * field(6, a + 2, b + 2, c + 3) + field(7, a + 2, b + 2, c + 3) * field(7, a + 2, b + 2, c + 3)) if t == 2 else field(0, a + 2, b + 2, c + 3) * field(8, a + 2, b + 2, c + 3) + field(1, a + 2, b + 2, c + 3) * field(9, a + 2, b + 2, c + 3) if t == 3 else field(8, a + 2, b + 2, c + 3) * field(8, a + 2, b + 2, c + 3) + field(9, a + 2, b + 2, c + 3) * field(9, a + 2, b + 2, c + 3) if t == 4 else 1) if live(a, b, c) == 1 else 0
def block(n: Nat, a: Nat, b: Nat, c: Nat) -> Real:
    @table(live(a, b, c) * (size + 4), size + 4, 2 * size + 6, 10)
    def X(i: Nat, j: Nat, k: Nat, f: Nat) -> Real:
        return field(f, a + i, b + j, c + k)
    def value(i: Nat, j: Nat, k: Nat) -> Real:
        def ring0(f: Nat) -> Real:
            return X(i + 2, j + 3, k + 2, f) + X(i + 3, j + 1, k + 4, f) + X(i + 1, j + 2, k + 4, f) + X(i + 2, j + 2, k + 2, f)
        def ring1(f: Nat) -> Real:
            return X(i + 2, j + 2, k + 4, f) + X(i + 3, j + 2, k + 2, f) + X(i + 1, j + 3, k + 2, f) + X(i + 2, j + 1, k + 4, f)
        def ring2(f: Nat) -> Real:
            return X(i + 3, j + 2, k + 4, f) + X(i + 4, j + 2, k + 2, f) + X(i + 1, j + 3, k + 4, f) + X(i + 2, j + 1, k + 6, f) + X(i + 3, j + 3, k + 0, f) + X(i + 4, j + 1, k + 2, f) + X(i + 0, j + 4, k + 2, f) + X(i + 1, j + 4, k + 0, f) + X(i + 2, j + 0, k + 6, f) + X(i + 3, j + 0, k + 4, f) + X(i + 0, j + 3, k + 2, f) + X(i + 1, j + 1, k + 4, f)
        def ring3(f: Nat) -> Real:
            return X(i + 3, j + 3, k + 2, f) + X(i + 4, j + 1, k + 4, f) + X(i + 1, j + 4, k + 2, f) + X(i + 2, j + 4, k + 0, f) + X(i + 3, j + 0, k + 6, f) + X(i + 4, j + 0, k + 4, f) + X(i + 0, j + 3, k + 4, f) + X(i + 1, j + 1, k + 6, f) + X(i + 2, j + 3, k + 0, f) + X(i + 3, j + 1, k + 2, f) + X(i + 0, j + 2, k + 4, f) + X(i + 1, j + 2, k + 2, f)
        def ring4(f: Nat) -> Real:
            return X(i + 2, j + 3, k + 3, f) + X(i + 3, j + 1, k + 5, f) + X(i + 3, j + 3, k + 1, f) + X(i + 4, j + 1, k + 3, f) + X(i + 1, j + 2, k + 5, f) + X(i + 1, j + 4, k + 1, f) + X(i + 3, j + 0, k + 5, f) + X(i + 3, j + 2, k + 1, f) + X(i + 0, j + 3, k + 3, f) + X(i + 1, j + 1, k + 5, f) + X(i + 1, j + 3, k + 1, f) + X(i + 2, j + 1, k + 3, f)
        def ring5(f: Nat) -> Real:
            return X(i + 3, j + 2, k + 3, f) + X(i + 1, j + 3, k + 3, f) + X(i + 2, j + 1, k + 5, f) + X(i + 2, j + 3, k + 1, f) + X(i + 3, j + 1, k + 3, f) + X(i + 1, j + 2, k + 3, f)
        pad = slack(a + i, b + j, c + k)
        t = diagonal(a + i, b + j, c + k) + pad - pad
        p0x0 = ring0(0)
        p0x1 = ring1(0)
        p0x2 = ring2(0)
        p0x3 = ring3(0)
        p1x0 = ring0(1)
        p1x1 = ring1(1)
        … (33 more lines like those above)
        p9x3 = ring3(9)
        return judge(a + i, b + j, c + k, nu + pad - pad, X(i + 2, j + 2, k + 3, 0), X(i + 2, j + 2, k + 3, 1), X(i + 2, j + 2, k + 3, 2), X(i + 2, j + 2, k + 3, 3), X(i + 2, j + 2, k + 3, 4), X(i + 2, j + 2, k + 3, 5), X(i + 2, j + 2, k + 3, 6), X(i + 2, j + 2, k + 3, 7), X(i + 2, j + 2, k + 3, 8), X(i + 2, j + 2, k + 3, 9), act(t, X(i + 2, j + 2, k + 3, 0), p0x0, p0x1, p0x2, p0x3, p1x1, p1x0, p1x3, p1x2, ring4(0), ring5(0)), act(t, X(i + 2, j + 2, k + 3, 1), p1x0, p1x1, p1x2, p1x3, p0x0, p0x1, p0x2, p0x3, ring4(1), ring5(1)), act(t, X(i + 2, j + 2, k + 3, 2), p2x0, p2x1, p2x2, p2x3, p3x1, p3x0, p3x3, p3x2, ring4(2), ring5(2)), act(t, X(i + 2, j + 2, k + 3, 3), p3x0, p3x1, p3x2, p3x3, p2x0, p2x1, p2x2, p2x3, ring4(3), ring5(3)), act(t, X(i + 2, j + 2, k + 3, 4), p4x0, p4x1, p4x2, p4x3, p5x1, p5x0, p5x3, p5x2, ring4(4), ring5(4)), act(t, X(i + 2, j + 2, k + 3, 5), p5x0, p5x1, p5x2, p5x3, p4x0, p4x1, p4x2, p4x3, ring4(5), ring5(5)), act(t, X(i + 2, j + 2, k + 3, 6), p6x0, p6x1, p6x2, p6x3, p7x1, p7x0, p7x3, p7x2, ring4(6), ring5(6)), act(t, X(i + 2, j + 2, k + 3, 7), p7x0, p7x1, p7x2, p7x3, p6x0, p6x1, p6x2, p6x3, ring4(7), ring5(7)), act(t, X(i + 2, j + 2, k + 3, 8), p8x0, p8x1, p8x2, p8x3, p9x1, p9x0, p9x3, p9x2, ring4(8), ring5(8)), act(t, X(i + 2, j + 2, k + 3, 9), p9x0, p9x1, p9x2, p9x3, p8x0, p8x1, p8x2, p8x3, ring4(9), ring5(9)))
    @table(live(a, b, c) * size, size, 2 * size)
    def Y(i: Nat, j: Nat, k: Nat) -> Real:
        return value(i, j, k) if live(a + i, b + j, c + k) == 1 else 0
    def part(t: Nat) -> Real:
        return sum(weight(a + i, b + j, c + k) * (Y(i, j, k) if t == 0 else X(i + 2, j + 2, k + 3, 0) * X(i + 2, j + 2, k + 3, 0) + X(i + 2, j + 2, k + 3, 1) * X(i + 2, j + 2, k + 3, 1) if t == 1 else X(i + 2, j + 2, k + 3, 2) * X(i + 2, j + 2, k + 3, 2) + X(i + 2, j + 2, k + 3, 3) * X(i + 2, j + 2, k + 3, 3) + (X(i + 2, j + 2, k + 3, 4) * X(i + 2, j + 2, k + 3, 4) + X(i + 2, j + 2, k + 3, 5) * X(i + 2, j + 2, k + 3, 5)) + (X(i + 2, j + 2, k + 3, 6) * X(i + 2, j + 2, k + 3, 6) + X(i + 2, j + 2, k + 3, 7) * X(i + 2, j + 2, k + 3, 7)) if t == 2 else X(i + 2, j + 2, k + 3, 0) * X(i + 2, j + 2, k + 3, 8) + X(i + 2, j + 2, k + 3, 1) * X(i + 2, j + 2, k + 3, 9) if t == 3 else X(i + 2, j + 2, k + 3, 8) * X(i + 2, j + 2, k + 3, 8) + X(i + 2, j + 2, k + 3, 9) * X(i + 2, j + 2, k + 3, 9) if t == 4 else 1) if live(a + i, b + j, c + k) == 1 else 0 for i in range(size) for j in range(size) for k in range(2 * size))
    bad = sum(2 if live(a + i, b + j, c + k) == 1 and marker <= Y(i, j, k) else 0 for i in range(size) for j in range(size) for k in range(2 * size))
    return bad + sum(abs(part(t) - big(4 + 6 * n + t)) for t in range(6))
def defect(n: Nat) -> Real:
    return 0 if n == 0 else defect(n - 1) + block(n - 1, (n - 1) // blocks // blocks * size, (n - 1) // blocks % blocks * size, (n - 1) % blocks * (2 * size))
assert defect(blocks * blocks * blocks) <= 1

# The fourth band is below energy - gap, and the sixth is above energy + gap.
def label(i: Nat, t: Nat) -> Nat: ...
def vector(a: Nat, i: Nat, t: Nat) -> Real: ...
waves = 137
cutoff = 27
gap = 1273 / 25000
energy = level / scale
def length(a: Real, b: Real, c: Real) -> Real:
    return (b + c - a) ** 2 + (a + c - b) ** 2 + (a + b - c) ** 2
def fourier(t: Nat, a: Real, b: Real, c: Real) -> Real:
    s = length(a, b, c)
    return (0 if 11 < s else (par_v3 if s == 3 else par_v8 if s == 8 else par_v11 if s == 11 else 0) * cos(pi * (a + b + c) / 4) if t == 0 else
        (par_w3 if s == 3 else par_w4 if s == 4 else par_w11 if s == 11 else 0) * sin(pi * (a + b + c) / 4))
strength = sum(sqrt(fourier(0, real(a) - 2, real(b) - 2, real(c) - 2) ** 2 + fourier(1, real(a) - 2, real(b) - 2, real(c) - 2) ** 2)
    for a in range(5) for b in range(5) for c in range(5))
@table(waves, waves, 2)
def coupling(i: Nat, j: Nat, t: Nat) -> Real:
    return fourier(t, real(label(i, 0)) - label(j, 0), real(label(i, 1)) - label(j, 1), real(label(i, 2)) - label(j, 2))
def motion(i: Nat) -> Real:
    return unit * length(real(label(i, 0)) - 8, real(label(i, 1)) - 8, real(label(i, 2)) - 8)
def below(a: Nat, b: Nat, t: Nat) -> Real:
    def entry(i: Nat, j: Nat) -> Real:
        p = vector(a, i, 0) * vector(b, j, 0) + vector(a, i, 1) * vector(b, j, 1)
        q = vector(a, i, 0) * vector(b, j, 1) - vector(a, i, 1) * vector(b, j, 0)
        h = coupling(i, j, 0) + (motion(i) - (energy - gap) if i == j else 0)
        return p * h - q * coupling(i, j, 1) if t == 0 else p * coupling(i, j, 1) + q * h
    return (-0.000001 if a == b and t == 0 else 0) - sum(entry(i, j) for i in range(waves) for j in range(waves))
def above(i: Nat, j: Nat, t: Nat) -> Real:
    return (coupling(i, j, t) + sum(vector(a + 4, i, 0) * vector(a + 4, j, 0) + vector(a + 4, i, 1) * vector(a + 4, j, 1) if t == 0 else
            vector(a + 4, i, 1) * vector(a + 4, j, 0) - vector(a + 4, i, 0) * vector(a + 4, j, 1) for a in range(5)) +
        (motion(i) - (energy + gap) - strength + sum(sqrt(coupling(i, k, 0) ** 2 + coupling(i, k, 1) ** 2) for k in range(waves)) if i == j and t == 0 else 0))
assert all(i == j or label(i, 0) != label(j, 0) or label(i, 1) != label(j, 1) or label(i, 2) != label(j, 2) for i in range(waves) for j in range(waves))
assert all(cutoff <= length(real(a) - 8, real(b) - 8, real(c) - 8) or
    sum(1 if label(i, 0) == a and label(i, 1) == b and label(i, 2) == c else 0 for i in range(waves)) != 0
    for a in range(17) for b in range(17) for c in range(17))
assert cutoff <= 162 and strength + (energy + gap) <= unit * cutoff
assert psd(2 * 4, lambda i, j: below(i // 2, j // 2, 0) if i % 2 == j % 2 else below(i // 2, j // 2, 1) if j % 2 == 0 else -below(i // 2, j // 2, 1))
assert psd(2 * waves, lambda i, j: above(i // 2, j // 2, 0) if i % 2 == j % 2 else above(i // 2, j // 2, 1) if j % 2 == 0 else -above(i // 2, j // 2, 1))

# The six sums over the lattice are each within 1 of these totals.
@table(6)
def total(t: Nat) -> Real:
    return sum(big(4 + 6 * n + t) for n in range(blocks * blocks * blocks))
norm = total(1) - 1
correction = big(2) / real(2) ** 8736
eps = big(3) / real(2) ** 4368
rho = eps * (tolerance / scale)
curve = (nu + correction) / scale / 3
error = 10800 * eps ** 2 / gap + 1.7 * eps * rho + 12 * eps ** 2
stretch = 32 * scale * (2 * pi / par_side)
# Left out here: 2 repetitive lines.

assert (0 < norm and gap <= 1 and (1 / (32 * scale)) ** 2 <= (gap / 10) ** 2 * unit and strength + energy <= 3 and
    (1 / (32 * scale)) ** 2 <= (1 / 2000) ** 2 * unit and 0 <= energy + 2 and
    0 < eps and 1000000 * eps <= gap and 0 <= rho and rho <= 200000 * eps and abs(correction / scale) <= eps and abs(curve) <= gap / 200 and
    16 * (total(2) + 1) <= norm and 16 * (total(4) + 1) <= norm and 2 * (total(5) + 1) <= eps ** 2 * norm and
    abs(total(2) + 2 * total(3)) + 3 <= eps * norm and
    abs(total(0) - correction * total(1)) + 1 + abs(correction) <= scale * (eps ** 2 * norm) and
    0 < scale and 0 < stretch and 0 <= lower and 0 <= upper and
    lower * (1 + 2 * stretch ** 2 * (curve + error)) <= 1 and
    1 < upper * (1 + 2 * stretch ** 2 * (curve - error)))
```

The certificate's arrays, by value or by size: keystep: 8906755; rowstart: 98021; rowlevel: 8906755; kstart: 217398; core: 337 × 8425; const: 3 × 380; piece: 84445; first_piece: 16469; label: 137 × 3; vector: 9 × 137 × 2.

## Proof

Comments that start with `-->` or `/->` are Lean's own output: what is new in the first goal and its hypotheses before the next tactic, apart from very long entries. In them, … is a subterm that hasn't changed since that goal or hypothesis was last shown.

```lean
/-! # Second-order perturbation of the fifth min–max value, in any inner product space -/
namespace Mass
noncomputable section
variable {W : Type} [NormedAddCommGroup W] [InnerProductSpace ℂ W]

def dot (u v : W) : ℝ := (inner ℂ u v).re

lemma dot_comm (u v : W) : dot u v = dot v u := inner_re_symm (𝕜 := ℂ) u v
@[simp] lemma dot_add (u v w : W) : dot u (v + w) = dot u v + dot u w := by simp [dot]
@[simp] lemma add_dot (u v w : W) : dot (u + v) w = dot u w + dot v w := by simp [dot]
@[simp] lemma dot_sub (u v w : W) : dot u (v - w) = dot u v - dot u w := by simp [dot]
@[simp] lemma sub_dot (u v w : W) : dot (u - v) w = dot u w - dot v w := by simp [dot]
@[simp] lemma dot_zero (u : W) : dot u 0 = 0 := by simp [dot]
@[simp] lemma zero_dot (u : W) : dot 0 u = 0 := by simp [dot]
lemma dot_smul (t : ℝ) (u v : W) : dot u ((t : ℂ) • v) = t * dot u v := by
  rw [dot, inner_smul_right]; /-> ⊢ (↑t * inner ℂ u v).re = t * dot u v -/ simp [dot]
lemma smul_dot (t : ℝ) (u v : W) : dot ((t : ℂ) • u) v = t * dot u v := by
  rw [dot_comm, dot_smul, dot_comm]
lemma dot_sum {ι : Type} (s : Finset ι) (u : W) (v : ι → W) :
    dot u (∑ i ∈ s, v i) = ∑ i ∈ s, dot u (v i) := by simp [dot]
lemma sum_dot {ι : Type} (s : Finset ι) (u : W) (v : ι → W) :
    dot (∑ i ∈ s, v i) u = ∑ i ∈ s, dot (v i) u := by simp [dot]
lemma dot_self (u : W) : dot u u = ‖u‖ ^ 2 := inner_self_eq_norm_sq (𝕜 := ℂ) u
lemma dot_bound {u v : W} {a b : ℝ} (hu : ‖u‖ ≤ a) (hv : ‖v‖ ≤ b) :
    -(a * b) ≤ dot u v ∧ dot u v ≤ a * b :=
  abs_le.1 <| (Complex.abs_re_le_norm _).trans <| (norm_inner_le_norm u v).trans <|
    mul_le_mul hu hv (norm_nonneg _) ((norm_nonneg _).trans hu)
lemma smul_dot_smul (t : ℂ) (u v : W) : dot (t • u) (t • v) = ‖t‖ ^ 2 * dot u v := by
  rw [dot, inner_smul_left, inner_smul_right, ← mul_assoc, Complex.conj_mul', ← Complex.ofReal_pow,
    Complex.re_ofReal_mul, dot]
lemma norm_rsmul (t : ℝ) (u : W) : ‖(t : ℂ) • u‖ = |t| * ‖u‖ := by rw [norm_smul]; /-> ⊢ ‖↑t‖ * ‖u‖ = |t| * ‖u‖ -/ simp
lemma norm_rsmul_le {t a b : ℝ} {u : W} (ht : |t| ≤ a) (hu : ‖u‖ ≤ b) : ‖(t : ℂ) • u‖ ≤ a * b := by
  rw [norm_rsmul]; /-> ⊢ |t| * ‖u‖ ≤ a * b -/ exact mul_le_mul ht hu (norm_nonneg _) ((abs_nonneg _).trans ht)

def Symm (A : W →ₗ[ℂ] W) : Prop := ∀ u v, dot u (A v) = dot v (A u)
def Low (A : W →ₗ[ℂ] W) (n : ℕ) (E : ℝ) : Prop :=
  ∃ S : Submodule ℂ W, Module.finrank ℂ S = n ∧ ∀ c ∈ S, dot c (A c) ≤ E * ‖c‖ ^ 2
def High (A : W →ₗ[ℂ] W) (E : ℝ) : Prop :=
  ∃ f : W →ₗ[ℂ] (Fin 5 → ℂ), ∀ c, f c = 0 → E * ‖c‖ ^ 2 ≤ dot c (A c)
def ev (A : W →ₗ[ℂ] W) : ℝ := sInf {E | Low A 5 E}
def sh (A : W →ₗ[ℂ] W) (t : ℝ) : W →ₗ[ℂ] W := A - (t : ℂ) • LinearMap.id

variable {A B : W →ₗ[ℂ] W} {g η E E' : ℝ}

lemma sh_apply (A : W →ₗ[ℂ] W) (t : ℝ) (u : W) : sh A t u = A u - (t : ℂ) • u := rfl
lemma dot_sh (t : ℝ) (u v : W) : dot u (sh A t v) = dot u (A v) - t * dot u v := by
  rw [sh_apply, dot_sub, dot_smul]
lemma Symm.sh (h : Symm A) (t : ℝ) : Symm (sh A t) := fun u v => by
  --> ⊢ dot u ((Mass.sh A t) v) = dot v ((Mass.sh A t) u)
  rw [dot_sh, dot_sh, h u v, dot_comm u v]

lemma Low.mono {n : ℕ} (h : Low A n E)
    (f : ∀ c, dot c (A c) ≤ E * ‖c‖ ^ 2 → dot c (B c) ≤ E' * ‖c‖ ^ 2) : Low B n E' := by
  obtain ⟨S, h1, h2⟩ := h; /-> S : Submodule ℂ W;  h1 : Module.finrank ℂ ↥S = n;  h2 : ∀ c ∈ S, dot c (A c) ≤ E * ‖c‖ ^ 2 -/ exact ⟨S, h1, fun c hc => f c (h2 c hc)⟩
lemma High.mono (h : High A E)
    (f : ∀ c, E * ‖c‖ ^ 2 ≤ dot c (A c) → E' * ‖c‖ ^ 2 ≤ dot c (B c)) : High B E' := by
  obtain ⟨S, h2⟩ := h; /-> S : W →ₗ[ℂ] Fin 5 → ℂ;  h2 : ∀ (c : W), S c = 0 → E * ‖c‖ ^ 2 ≤ dot c (A c) -/ exact ⟨S, fun c hc => f c (h2 c hc)⟩
lemma Low.sh {n : ℕ} (h : Low A n E) {t : ℝ} (f : E - t ≤ E') : Low (sh A t) n E' :=
  h.mono fun c hc => by rw [dot_sh, dot_self]; /-> ⊢ dot c (A c) - t * ‖c‖ ^ 2 ≤ E' * ‖c‖ ^ 2 -/ nlinarith [sq_nonneg ‖c‖]
lemma Low.unsh {n : ℕ} {t : ℝ} (h : Low (Mass.sh A t) n E) : Low A n (E + t) :=
  h.mono fun c hc => by rw [dot_sh, dot_self] at hc; /-> hc : dot c (A c) - t * ‖c‖ ^ 2 ≤ E * ‖c‖ ^ 2  ⊢ dot c (A c) ≤ (E + t) * ‖c‖ ^ 2 -/ linarith
lemma High.sh (h : High A E) {t : ℝ} (f : E' ≤ E - t) : High (sh A t) E' :=
  h.mono fun c hc => by rw [dot_sh, dot_self]; /-> ⊢ E' * ‖c‖ ^ 2 ≤ dot c (A c) - t * ‖c‖ ^ 2 -/ nlinarith [sq_nonneg ‖c‖]

lemma glb_sh (h : IsGLB {E | Low A 5 E} E) (t : ℝ) : IsGLB {E | Low (sh A t) 5 E} (E - t) := by
  refine ⟨fun x hx => ?_, fun x hx => ?_⟩
  --> x : ℝ;  hx : x ∈ {E | Low (sh A t) 5 E}  ⊢ E - t ≤ x
  · have := h.1 (Low.unsh hx); /-> this : E ≤ x + t -/ linarith
  --> x : ℝ;  hx : x ∈ lowerBounds {E | Low (sh A t) 5 E}  ⊢ x ≤ E - t
  · have : x + t ≤ E := h.2 fun y hy => by have := hx (Low.sh hy le_rfl); /-> y : ℝ;  hy : y ∈ {E | Low A 5 E};  this : x ≤ y - t  ⊢ x + t ≤ y -/ linarith
    linarith

lemma extend {L : Submodule ℂ W} (hL : Module.finrank ℂ L = 4) {u : W} (hu : u ∉ L)
    (h : ∀ l ∈ L, ∀ t : ℂ, dot (l + t • u) (A (l + t • u)) ≤ E * ‖l + t • u‖ ^ 2) : Low A 5 E := by
  have : FiniteDimensional ℂ L := Module.finite_of_finrank_pos (by omega)
  have h0 : u ≠ 0 := fun h => hu (h ▸ L.zero_mem)
  refine ⟨L ⊔ ℂ ∙ u, ?_, fun c hc => ?_⟩
  --> ⊢ Module.finrank ℂ ↥(L ⊔ ℂ ∙ u) = 5
  · have := Submodule.finrank_sup_add_finrank_inf_eq L (ℂ ∙ u)
    --> this : Module.finrank ℂ ↥(L ⊔ ℂ ∙ u) + Module.finrank ℂ ↥(L ⊓ ℂ ∙ u) = Module.finrank ℂ ↥L + Module.finrank ℂ ↥(ℂ ∙ u)
    rw [((Submodule.disjoint_span_singleton' h0).2 hu).eq_bot, finrank_span_singleton h0, hL] at this
    --> this : Module.finrank ℂ ↥(L ⊔ ℂ ∙ u) + Module.finrank ℂ ↥⊥ = 4 + 1
    simpa using this
  --> c : W;  hc : c ∈ L ⊔ ℂ ∙ u  ⊢ dot c (A c) ≤ E * ‖c‖ ^ 2
  · obtain ⟨l, hl, w, hw, rfl⟩ := Submodule.mem_sup.1 hc
    --> l : W;  hl : l ∈ L;  w : W;  hw : w ∈ ℂ ∙ u;  hc : l + w ∈ L ⊔ ℂ ∙ u
    --> ⊢ dot (l + w) (A (l + w)) ≤ E * ‖l + w‖ ^ 2
    obtain ⟨t, rfl⟩ := Submodule.mem_span_singleton.1 hw
    --> t : ℂ;  hw : t • u ∈ ℂ ∙ u;  hc : l + t • u ∈ L ⊔ ℂ ∙ u
    --> ⊢ dot (l + t • u) (A (l + t • u)) ≤ E * ‖l + t • u‖ ^ 2
    exact h l hl t

lemma High.six (h : High A E) {X : Type} [AddCommGroup X] [Module ℂ X] (hX : Module.finrank ℂ X = 6)
    (p : X →ₗ[ℂ] W) : ∃ x ≠ 0, E * ‖p x‖ ^ 2 ≤ dot (p x) (A (p x)) := by
  have : FiniteDimensional ℂ X := Module.finite_of_finrank_pos (by omega)
  obtain ⟨f, hf⟩ := h
  --> f : W →ₗ[ℂ] Fin 5 → ℂ;  hf : ∀ (c : W), f c = 0 → E * ‖c‖ ^ 2 ≤ dot c (A c)
  obtain ⟨x, h1, h2⟩ := (Submodule.ne_bot_iff _).1
    (LinearMap.ker_ne_bot_of_finrank_lt (f := f ∘ₗ p) (by simp [hX]))
  --> x : X;  h1 : x ∈ (f ∘ₗ p).ker;  h2 : x ≠ 0
  exact ⟨x, h2, hf _ h1⟩

lemma small_smul {u : W} (h : ‖A u‖ ≤ η * ‖u‖) (t : ℂ) : ‖A (t • u)‖ ≤ η * ‖t • u‖ := by
  rw [map_smul, norm_smul, norm_smul]; /-> ⊢ ‖t‖ * ‖A u‖ ≤ η * (‖t‖ * ‖u‖) -/ nlinarith [norm_nonneg t]

lemma temple0 (hA : Symm A) (hg : 0 < g) (hl : Low A 4 (-g)) (hh : High A g) {u : W} (hu : u ≠ 0)
    (h0 : dot u (A u) = 0) (hr : ‖A u‖ ≤ η * ‖u‖) (hη : 0 ≤ η) (hs : 4 * η ≤ g) :
    Low A 5 (2 * η ^ 2 / g) ∧ ∀ E, Low A 5 E → -(2 * η ^ 2 / g) ≤ E := by
  have key (a b : ℝ) : 2 * (a * (η * (a + b))) ≤ g * a ^ 2 + 2 * η ^ 2 / g * b ^ 2 := by
    have : (g * a - 2 * η * b) ^ 2 / (2 * g) = g / 2 * a ^ 2 - 2 * η * a * b + 2 * η ^ 2 / g * b ^ 2 := by
      field_simp; /-> ⊢ (g * a - 2 * η * b) ^ 2 = g * a * (g * a - 2 ^ 2 * η * b) + 2 ^ 2 * η ^ 2 * b ^ 2 -/ ring
    have h2 : 0 ≤ (g * a - 2 * η * b) ^ 2 / (2 * g) := by positivity
    nlinarith [sq_nonneg a]
  have h1 (l : W) (t : ℂ) : ‖A (t • u)‖ ≤ η * (‖l + t • u‖ + ‖l‖) :=
    (small_smul hr t).trans (by gcongr; /-> l : W;  t : ℂ  ⊢ ‖t • u‖ ≤ ‖l + t • u‖ + ‖l‖ -/ simpa using norm_sub_le (l + t • u) l)
  have h2 (t : ℂ) : dot (t • u) (A (t • u)) = 0 := by rw [map_smul, smul_dot_smul, h0, mul_zero]
  have h3 (l : W) (t : ℂ) : dot (l + t • u) (A (l + t • u)) = dot l (A l) + 2 * dot l (A (t • u)) := by
    simp only [map_add, dot_add, add_dot, h2, hA (t • u) l]; /-> ⊢ dot l (A l) + dot l (A (t • u)) + (dot l (A (t • u)) + 0) = dot l (A l) + 2 * dot l (A (t • u)) -/ ring
  have hn : 0 < ‖u‖ ^ 2 := by positivity
  constructor
  --> ⊢ Low A 5 (2 * η ^ 2 / g)
  · obtain ⟨L, hL, hq⟩ := hl
    --> L : Submodule ℂ W;  hL : Module.finrank ℂ ↥L = 4;  hq : ∀ c ∈ L, dot c (A c) ≤ -g * ‖c‖ ^ 2
    refine extend hL (u := u) (fun h => by have := hq u h; nlinarith) fun l hl t => ?_
    --> l : W;  hl : l ∈ L;  t : ℂ  ⊢ dot (l + t • u) (A (l + t • u)) ≤ 2 * η ^ 2 / g * ‖l + t • u‖ ^ 2
    linarith [h3 l t, hq l hl, (dot_bound (le_refl ‖l‖) (h1 l t)).2, key ‖l‖ ‖l + t • u‖]
  --> ⊢ ∀ (E : ℝ), Low A 5 E → -(2 * η ^ 2 / g) ≤ E
  · rintro E ⟨S, hS, hq⟩
    --> E : ℝ;  S : Submodule ℂ W;  hS : Module.finrank ℂ ↥S = 5;  hq : ∀ c ∈ S, dot c (A c) ≤ E * ‖c‖ ^ 2
    have : FiniteDimensional ℂ S := Module.finite_of_finrank_pos (by omega)
    obtain ⟨⟨⟨l, hl⟩, t⟩, hx, hv⟩ := hh.six (X := S × ℂ) (by simp [hS])
      (S.subtype.coprod (LinearMap.toSpanSingleton ℂ W u))
    --> t : ℂ;  l : W;  hl : l ∈ S;  hx : (⟨l, hl⟩, t) ≠ 0
    --> hv : g * ‖(S.subtype.coprod (LinearMap.toSpanSingleton ℂ W u)) (⟨l, hl⟩, t)‖ ^ 2 ≤ dot ((S.subtype.coprod (LinearMap.toSpanSingleton ℂ W u)) (⟨l, hl⟩, t)) (A ((S.subtype.coprod (LinearMap.toSpanSingleton ℂ W u)) (⟨l, hl⟩, t)))
    change g * ‖l + t • u‖ ^ 2 ≤ dot (l + t • u) (A (l + t • u)) at hv
    have l0 : l ≠ 0 := by
      rintro rfl
      --> hl : 0 ∈ S;  hx : (⟨0, hl⟩, t) ≠ 0;  hv : g * ‖0 + t • u‖ ^ 2 ≤ dot (0 + t • u) (A (0 + t • u))
      --> ⊢ False
      have t0 : t ≠ 0 := by rintro rfl; /-> hx : (⟨0, hl⟩, 0) ≠ 0;  hv : g * ‖0 + 0 • u‖ ^ 2 ≤ dot (0 + 0 • u) (A (0 + 0 • u))  ⊢ False -/ exact hx rfl
      have : 0 < g * ‖t • u‖ ^ 2 := by have := smul_ne_zero t0 hu; /-> this : t • u ≠ 0 -/ positivity
      rw [zero_add, h2] at hv; /-> hv : g * ‖t • u‖ ^ 2 ≤ 0 -/ linarith
    have h4 := (dot_bound (le_refl ‖l + t • u‖) (h1 l t)).2
    --> h4 : dot (l + t • u) (A (t • u)) ≤ ‖l + t • u‖ * (η * (‖l + t • u‖ + ‖l‖))
    rw [add_dot, h2] at h4
    --> h4 : dot l (A (t • u)) + 0 ≤ ‖l + t • u‖ * (η * (‖l + t • u‖ + ‖l‖))
    refine le_of_mul_le_mul_right ?_ (show 0 < ‖l‖ ^ 2 by positivity)
    --> ⊢ -(2 * η ^ 2 / g) * ‖l‖ ^ 2 ≤ E * ‖l‖ ^ 2
    linarith [h3 l t, hq l hl, key ‖l + t • u‖ ‖l‖]

/-- The Kato–Temple inequality for the fifth min–max value. -/
lemma temple (hA : Symm A) (hg : 0 < g) (hl : Low A 4 (E - g)) (hh : High A (E + g)) {u : W} (hu : u ≠ 0)
    (hr : ‖sh A E u‖ ≤ η * ‖u‖) (hη : 0 ≤ η) (hs : 5 * η ≤ g) :
    IsGLB {E | Low A 5 E} (ev A) ∧
      |(ev A - E) * ‖u‖ ^ 2 - dot u (sh A E u)| ≤ 5 / 2 * η ^ 2 / g * ‖u‖ ^ 2 := by
  have hn : 0 < ‖u‖ ^ 2 := by positivity
  obtain ⟨θ, hθ⟩ : ∃ θ, dot u (sh A E u) = θ * ‖u‖ ^ 2 := ⟨_, (div_mul_cancel₀ _ hn.ne').symm⟩
  have hb := dot_bound (le_refl ‖u‖) hr
  --> hb : -(‖u‖ * (η * ‖u‖)) ≤ dot u ((sh A E) u) ∧ dot u ((sh A E) u) ≤ ‖u‖ * (η * ‖u‖)
  have b1 : θ ≤ η := le_of_mul_le_mul_right (by linarith) hn
  have b2 : -η ≤ θ := le_of_mul_le_mul_right (by linarith) hn
  have e : sh A (E + θ) u = sh A E u - (θ : ℂ) • u := by simp only [sh_apply]; push_cast; /-> ⊢ A u - (↑E + ↑θ) • u = A u - ↑E • u - ↑θ • u -/ module
  obtain ⟨h1, h2⟩ := temple0 (hA.sh (E + θ)) (g := 4 / 5 * g) (η := η) (by positivity)
    (hl.sh (by linarith)) (hh.sh (by linarith)) hu (by rw [e, dot_sub, dot_smul, dot_self]; /-> ⊢ dot u ((sh A E) u) - θ * ‖u‖ ^ 2 = 0 -/ linarith)
    (le_trans (by
      --> ⊢ ‖(sh A (E + θ)) u‖ ≤ ‖(sh A E) u‖
      refine le_of_sq_le_sq ?_ (norm_nonneg _)
      --> ⊢ ‖(sh A (E + θ)) u‖ ^ 2 ≤ ‖(sh A E) u‖ ^ 2
      rw [e, ← dot_self, ← dot_self]
      --> ⊢ dot ((sh A E) u - ↑θ • u) ((sh A E) u - ↑θ • u) ≤ dot ((sh A E) u) ((sh A E) u)
      simp only [dot_sub, sub_dot, dot_smul, smul_dot, dot_comm (sh A E u) u, hθ, dot_self u]
      --> ⊢ dot ((sh A E) u) ((sh A E) u) - θ * (θ * ‖u‖ ^ 2) - θ * (θ * ‖u‖ ^ 2 - θ * ‖u‖ ^ 2) ≤ dot ((sh A E) u) ((sh A E) u)
      nlinarith [mul_nonneg (sq_nonneg θ) hn.le]) hr) hη (by linarith)
  --> h1 : Low (sh A (E + θ)) 5 (2 * η ^ 2 / (4 / 5 * g))
  --> h2 : ∀ (E_1 : ℝ), Low (sh A (E + θ)) 5 E_1 → -(2 * η ^ 2 / (4 / 5 * g)) ≤ E_1
  rw [show 2 * η ^ 2 / (4 / 5 * g) = 5 / 2 * η ^ 2 / g by field_simp; ring] at h1 h2
  --> h1 : Low (sh A (E + θ)) 5 (5 / 2 * η ^ 2 / g)
  --> h2 : ∀ (E_1 : ℝ), Low (sh A (E + θ)) 5 E_1 → -(5 / 2 * η ^ 2 / g) ≤ E_1
  have h3 : E + θ - 5 / 2 * η ^ 2 / g ∈ lowerBounds {E | Low A 5 E} := fun x hx => by
    --> x : ℝ;  hx : x ∈ {E | Low A 5 E}  ⊢ E + θ - 5 / 2 * η ^ 2 / g ≤ x
    linarith [h2 _ (Low.sh hx le_rfl)]
  have h4 : IsGLB {E | Low A 5 E} (ev A) := isGLB_csInf ⟨_, h1.unsh⟩ ⟨_, h3⟩
  refine ⟨h4, ?_⟩
  --> ⊢ |(ev A - E) * ‖u‖ ^ 2 - dot u ((sh A E) u)| ≤ 5 / 2 * η ^ 2 / g * ‖u‖ ^ 2
  rw [hθ, ← sub_mul, abs_mul, abs_of_pos hn]
  --> ⊢ |ev A - E - θ| * ‖u‖ ^ 2 ≤ 5 / 2 * η ^ 2 / g * ‖u‖ ^ 2
  gcongr
  --> ⊢ |ev A - E - θ| ≤ 5 / 2 * η ^ 2 / g
  exact abs_le.2 ⟨by linarith [h4.2 h3], by linarith [h4.1 h1.unsh]⟩

/-- The min–max value has approximate eigenvectors, although the space isn't complete. -/
lemma approx (hB : Symm B) (hg : 0 < g) (hl : Low B 4 (-g)) (h0 : IsGLB {E | Low B 5 E} 0) {C : ℝ} (hC : 0 < C)
    (hsol : ∀ r, ∃ s, ‖B s - r‖ ≤ C * ‖s‖ ∧ ‖s‖ ^ 2 ≤ dot s r) {τ : ℝ} (hτ : 0 < τ) :
    ∃ v ≠ 0, ‖B v‖ ≤ τ * ‖v‖ := by
  obtain ⟨L, hL, hq⟩ := hl
  --> L : Submodule ℂ W;  hL : Module.finrank ℂ ↥L = 4;  hq : ∀ c ∈ L, dot c (B c) ≤ -g * ‖c‖ ^ 2
  have : FiniteDimensional ℂ L := Module.finite_of_finrank_pos (by omega)
  obtain ⟨p, hp⟩ : ∃ p : W →ₗ[ℂ] L, ∀ n, p n = 0 → ∀ l ∈ L, dot l (B n) = 0 := by
    refine ⟨L.orthogonalProjectionOnto.toLinearMap ∘ₗ B, fun n hn l hl => ?_⟩
    --> n : W;  hn : (↑L.orthogonalProjectionOnto ∘ₗ B) n = 0;  l : W;  hl : l ∈ L
    have : B n ∈ Lᗮ := by simpa using hn
    simp [dot, this l hl]
  have hinj (l) (hl : l ∈ L) (h : p l = 0) : l = 0 := by
    by_contra hne
    --> hne : ¬l = 0  ⊢ False
    have : 0 < g * ‖l‖ ^ 2 := by positivity
    linarith [hq l hl, hp l h l hl]
  have hsur : Function.Surjective (p ∘ₗ L.subtype) :=
    LinearMap.injective_iff_surjective.1 <| (injective_iff_map_eq_zero _).2 fun l h =>
      Subtype.ext (hinj l l.2 h)
  have hpos (n) (hn : p n = 0) : 0 ≤ dot n (B n) := by
    by_contra! hneg
    --> hneg : dot n (B n) < 0  ⊢ False
    have n0 : n ≠ 0 := by rintro rfl; /-> hn : p 0 = 0;  hneg : dot 0 (B 0) < 0  ⊢ False -/ simp at hneg
    have n1 : 0 < ‖n‖ ^ 2 := by positivity
    obtain ⟨a, a0, a1, a2⟩ : ∃ a, 0 < a ∧ a ≤ g ∧ a ≤ -dot n (B n) / ‖n‖ ^ 2 :=
      ⟨min g _, lt_min hg (div_pos (by linarith) n1), min_le_left _ _, min_le_right _ _⟩
    rw [le_div_iff₀ n1] at a2
    --> a2 : a * ‖n‖ ^ 2 ≤ -dot n (B n)
    have : Low B 5 (-a / 2) := extend hL (u := n) (fun h => n0 (hinj n h hn)) fun l hl t => by
      --> l : W;  hl : l ∈ L;  t : ℂ  ⊢ dot (l + t • n) (B (l + t • n)) ≤ -a / 2 * ‖l + t • n‖ ^ 2
      have e1 := hp (t • n) (by simp [hn]) l hl
      --> e1 : dot l (B (t • n)) = 0
      have e2 : dot (t • n) (B (t • n)) ≤ -a * ‖t • n‖ ^ 2 := by
        rw [map_smul, smul_dot_smul, norm_smul]; /-> ⊢ ‖t‖ ^ 2 * dot n (B n) ≤ -a * (‖t‖ * ‖n‖) ^ 2 -/ nlinarith [sq_nonneg ‖t‖]
      have e3 : ‖l + t • n‖ ^ 2 ≤ 2 * (‖l‖ ^ 2 + ‖t • n‖ ^ 2) := by
        nlinarith [norm_add_le l (t • n), norm_nonneg (l + t • n), sq_nonneg (‖l‖ - ‖t • n‖)]
      simp only [map_add, dot_add, add_dot, hB (t • n) l, e1]
      --> ⊢ dot l (B l) + 0 + (0 + dot (t • n) (B (t • n))) ≤ -a / 2 * ‖l + t • n‖ ^ 2
      nlinarith [hq l hl, sq_nonneg ‖l‖]
    linarith [h0.1 this]
  obtain ⟨D, D0, hD⟩ := (LinearMap.toContinuousLinearMap (B ∘ₗ L.subtype)).bound
  --> D : ℝ;  D0 : 0 < D;  hD : ∀ (x : ↥L), ‖(LinearMap.toContinuousLinearMap (B ∘ₗ L.subtype)) x‖ ≤ D * ‖x‖
  obtain ⟨K, hK⟩ : ∃ K, K = 1 + C + D ^ 2 / g := ⟨_, rfl⟩
  have K0 : 0 < K := by rw [hK]; /-> ⊢ 0 < 1 + C + D ^ 2 / g -/ positivity
  obtain ⟨δ, δ0, hδ⟩ : ∃ δ, 0 < δ ∧ δ * (C + τ) = τ := ⟨τ / (C + τ), by positivity, by field_simp⟩
  obtain ⟨E, ⟨S, hS, hSq⟩, -, hE⟩ := h0.exists_between (show 0 < δ ^ 2 / K by positivity)
  --> E : ℝ;  S : Submodule ℂ W;  hS : Module.finrank ℂ ↥S = 5;  hSq : ∀ c ∈ S, dot c (B c) ≤ E * ‖c‖ ^ 2
  --> hE : E < δ ^ 2 / K
  have : FiniteDimensional ℂ S := Module.finite_of_finrank_pos (by omega)
  obtain ⟨⟨v, vS⟩, hv, v0⟩ := (Submodule.ne_bot_iff _).1
    (LinearMap.ker_ne_bot_of_finrank_lt (f := p ∘ₗ S.subtype) (by omega))
  --> v : W;  vS : v ∈ S;  hv : ⟨v, vS⟩ ∈ (p ∘ₗ S.subtype).ker;  v0 : ⟨v, vS⟩ ≠ 0
  change p v = 0 at hv
  have v1 : 0 < ‖v‖ := norm_pos_iff.2 (by simpa using v0)
  obtain ⟨s, s1, s2⟩ := hsol (B v)
  --> s : W;  s1 : ‖B s - B v‖ ≤ C * ‖s‖;  s2 : ‖s‖ ^ 2 ≤ dot s (B v)
  obtain ⟨⟨l, hl⟩, hls⟩ := hsur (p s)
  --> l : W;  hl : l ∈ L;  hls : (p ∘ₗ L.subtype) ⟨l, hl⟩ = p s
  change p l = p s at hls
  have e1 := hp (s - l) (by simp [hls]) l hl
  --> e1 : dot l (B (s - l)) = 0
  have e2 := hp v hv l hl
  --> e2 : dot l (B v) = 0
  have e3 := hpos (s - l - (K : ℂ) • v) (by rw [map_sub, map_sub, map_smul, hv, hls]; /-> ⊢ p s - p s - ↑K • 0 = 0 -/ simp)
  --> e3 : 0 ≤ dot (s - l - ↑K • v) (B (s - l - ↑K • v))
  have e4 := (dot_bound (le_refl ‖s‖) s1).2
  --> e4 : dot s (B s - B v) ≤ ‖s‖ * (C * ‖s‖)
  have e5 := (dot_bound (le_refl ‖s‖) (show ‖B l‖ ≤ D * ‖l‖ from hD ⟨l, hl⟩)).1
  --> e5 : -(‖s‖ * (D * ‖l‖)) ≤ dot s (B l)
  simp only [map_sub, map_smul, dot_sub, sub_dot, dot_smul, smul_dot, hB v s, hB v l, hB s l, e2] at e1 e3 e4 e5
  --> e1 : dot l (B s) - dot l (B l) = 0
  --> e3 : 0 ≤ dot s (B s) - dot l (B s) - K * dot s (B v) - (dot l (B s) - dot l (B l) - K * 0) - K * (dot s (B v) - 0 - K * dot v (B v))
  --> e4 : dot s (B s) - dot s (B v) ≤ ‖s‖ * (C * ‖s‖);  e5 : -(‖s‖ * (D * ‖l‖)) ≤ dot l (B s)
  have e6 : -dot l (B l) ≤ D ^ 2 / g * ‖s‖ ^ 2 := by
    have : (g * ‖l‖ - D * ‖s‖) ^ 2 / g = g * ‖l‖ ^ 2 - 2 * D * ‖l‖ * ‖s‖ + D ^ 2 / g * ‖s‖ ^ 2 := by
      field_simp; /-> ⊢ (g * ‖l‖ - D * ‖s‖) ^ 2 = g * ‖l‖ * (g * ‖l‖ - D * ‖s‖ * 2) + D ^ 2 * ‖s‖ ^ 2 -/ ring
    linarith [hq l hl, show 0 ≤ (g * ‖l‖ - D * ‖s‖) ^ 2 / g by positivity]
  have e7 : dot s (B s) - dot l (B l) ≤ K * dot s (B v) := by
    rw [hK]; /-> ⊢ dot s (B s) - dot l (B l) ≤ (1 + C + D ^ 2 / g) * dot s (B v) -/ linarith [mul_le_mul_of_nonneg_left s2 (show 0 ≤ C + D ^ 2 / g by positivity)]
  have e8 : dot s (B v) ≤ K * dot v (B v) := le_of_mul_le_mul_left (by linarith) K0
  have e9 : ‖s‖ ≤ δ * ‖v‖ := by
    refine le_of_sq_le_sq ?_ (by positivity)
    --> ⊢ ‖s‖ ^ 2 ≤ (δ * ‖v‖) ^ 2
    rw [lt_div_iff₀ K0] at hE
    --> hE : E * K < δ ^ 2
    linarith [mul_le_mul_of_nonneg_left (hSq v vS) K0.le, mul_le_mul_of_nonneg_right hE.le (sq_nonneg ‖v‖)]
  have e10 : C * (δ * ‖v‖) ≤ τ * ‖v - s‖ := by
    have := norm_sub_norm_le v s
    --> this : ‖v‖ - ‖s‖ ≤ ‖v - s‖
    have h : τ * (‖v‖ - δ * ‖v‖) ≤ τ * ‖v - s‖ := by gcongr; /-> ⊢ ‖v‖ - δ * ‖v‖ ≤ ‖v - s‖ -/ linarith
    linarith [congrArg (· * ‖v‖) hδ]
  refine ⟨v - s, fun h => ?_, ?_⟩
  --> h : v - s = 0  ⊢ False
  · rw [h, norm_zero] at e10; /-> e10 : C * (δ * ‖v‖) ≤ τ * 0 -/ linarith [show 0 < C * (δ * ‖v‖) by positivity]
  --> ⊢ ‖B (v - s)‖ ≤ τ * ‖v - s‖
  · rw [map_sub, norm_sub_rev]; /-> ⊢ ‖B s - B v‖ ≤ τ * ‖v - s‖ -/ exact s1.trans (le_trans (by gcongr) e10)

/-- There are arbitrarily good eigenvectors close to any good one. -/
lemma nearby (hB : Symm B) (hg : 0 < g) (hl : Low B 4 (-g)) (hh : High B g)
    (hv : ∀ τ > 0, ∃ v ≠ 0, ‖B v‖ ≤ τ * ‖v‖) {ψ : W} (hψ : ‖ψ‖ = 1) {e τ : ℝ} (he : ‖B ψ‖ + τ ≤ e)
    (hτ : 0 < τ) (hs : τ ≤ g / 5) : ∃ δ, ‖B (ψ + δ)‖ ≤ τ ∧ ‖B δ‖ ≤ e ∧ g * ‖δ‖ ≤ 5 * e := by
  obtain ⟨v, v0, hv⟩ := hv τ hτ
  --> v : W;  v0 : v ≠ 0;  hv : ‖B v‖ ≤ τ * ‖v‖
  obtain ⟨φ, hφ, δ, hδ, rfl⟩ := (ℂ ∙ v).exists_add_mem_mem_orthogonal ψ
  --> φ : W;  hφ : φ ∈ ℂ ∙ v;  δ : W;  hδ : δ ∈ (ℂ ∙ v)ᗮ;  hψ : ‖φ + δ‖ = 1;  he : ‖B (φ + δ)‖ + τ ≤ e
  --> ⊢ ∃ δ_1, ‖B (φ + δ + δ_1)‖ ≤ τ ∧ ‖B δ_1‖ ≤ e ∧ g * ‖δ_1‖ ≤ 5 * e
  obtain ⟨c, rfl⟩ := Submodule.mem_span_singleton.1 hφ
  --> c : ℂ;  hφ : c • v ∈ ℂ ∙ v;  hψ : ‖c • v + δ‖ = 1;  he : ‖B (c • v + δ)‖ + τ ≤ e
  --> ⊢ ∃ δ_1, ‖B (c • v + δ + δ_1)‖ ≤ τ ∧ ‖B δ_1‖ ≤ e ∧ g * ‖δ_1‖ ≤ 5 * e
  rw [Submodule.mem_orthogonal_singleton_iff_inner_right] at hδ
  --> hδ : inner ℂ v δ = 0
  have py (s t : ℂ) : ‖s • v‖ ≤ ‖s • v + t • δ‖ ∧ ‖t • δ‖ ≤ ‖s • v + t • δ‖ := by
    have := norm_add_sq_eq_norm_sq_add_norm_sq_of_inner_eq_zero (𝕜 := ℂ) (s • v) (t • δ) 
      (by rw [inner_smul_left, inner_smul_right, hδ, mul_zero, mul_zero])
    --> this : ‖s • v + t • δ‖ * ‖s • v + t • δ‖ = ‖s • v‖ * ‖s • v‖ + ‖t • δ‖ * ‖t • δ‖
    constructor <;> refine le_of_sq_le_sq ?_ (norm_nonneg _) <;>
      linarith [sq_nonneg ‖s • v‖, sq_nonneg ‖t • δ‖]
  have h1 : ‖B (c • v)‖ ≤ τ := by
    have := (py c 1).1; rw [one_smul, hψ] at this
    --> this : ‖c • v‖ ≤ 1
    exact (small_smul hv c).trans (by nlinarith)
  have h2 : ‖B δ‖ ≤ e := by
    have := norm_sub_le (B (c • v + δ)) (B (c • v))
    --> this : ‖B (c • v + δ) - B (c • v)‖ ≤ ‖B (c • v + δ)‖ + ‖B (c • v)‖
    rw [← map_sub, add_sub_cancel_left] at this; /-> this : ‖B δ‖ ≤ ‖B (c • v + δ)‖ + ‖B (c • v)‖ -/ linarith
  refine ⟨-δ, by rwa [add_neg_cancel_right], by simpa using h2, ?_⟩
  --> ⊢ g * ‖-δ‖ ≤ 5 * e
  rw [norm_neg]
  --> ⊢ g * ‖δ‖ ≤ 5 * e
  by_contra! hc
  --> hc : 5 * e < g * ‖δ‖  ⊢ False
  have δ0 : δ ≠ 0 := by rintro rfl; simp at hc h2; /-> hδ : inner ℂ v 0 = 0;  hψ : ‖c • v + 0‖ = 1;  he : ‖B (c • v + 0)‖ + τ ≤ e;  py : ∀ (s t : ℂ), ‖s • v‖ ≤ ‖s • v + t • 0‖ ∧ ‖t • 0‖ ≤ ‖s • v + t • 0‖;  hc : 5 * e < 0;  h2 : 0 ≤ e  ⊢ False -/ linarith
  obtain ⟨L, hL, hq⟩ := hl
  --> L : Submodule ℂ W;  hL : Module.finrank ℂ ↥L = 4;  hq : ∀ c ∈ L, dot c (B c) ≤ -g * ‖c‖ ^ 2
  have : FiniteDimensional ℂ L := Module.finite_of_finrank_pos (by omega)
  obtain ⟨⟨⟨l, hl⟩, s, t⟩, hx, hw⟩ := hh.six (X := L × ℂ × ℂ) (by simp [hL])
    (L.subtype.coprod ((LinearMap.toSpanSingleton ℂ W v).coprod (LinearMap.toSpanSingleton ℂ W δ)))
  --> l : W;  hl : l ∈ L;  s t : ℂ;  hx : (⟨l, hl⟩, s, t) ≠ 0
  --> hw : g * ‖(L.subtype.coprod ((LinearMap.toSpanSingleton ℂ W v).coprod (LinearMap.toSpanSingleton ℂ W δ))) (⟨l, hl⟩, s, t)‖ ^ 2 ≤ dot ((L.subtype.coprod ((LinearMap.toSpanSingleton ℂ W v).coprod (LinearMap.toSpanSingleton ℂ W δ))) (⟨l, hl⟩, s, t)) (B ((L.subtype.coprod ((LinearMap.toSpanSingleton ℂ W v).coprod (LinearMap.toSpanSingleton ℂ W δ))) (⟨l, hl⟩, s, t)))
  change g * ‖l + (s • v + t • δ)‖ ^ 2 ≤ dot (l + (s • v + t • δ)) (B (l + (s • v + t • δ))) at hw
  obtain ⟨p1, p2⟩ := py s t
  --> p1 : ‖s • v‖ ≤ ‖s • v + t • δ‖;  p2 : ‖t • δ‖ ≤ ‖s • v + t • δ‖
  have h3 : ‖B (s • v + t • δ)‖ ≤ g / 5 * ‖s • v + t • δ‖ + g / 5 * ‖s • v + t • δ‖ := by
    rw [map_add]
    --> ⊢ ‖B (s • v) + B (t • δ)‖ ≤ g / 5 * ‖s • v + t • δ‖ + g / 5 * ‖s • v + t • δ‖
    exact norm_add_le_of_le ((small_smul hv s).trans (by gcongr))
      ((small_smul (η := g / 5) (by linarith) t).trans (by gcongr))
  generalize s • v + t • δ = u at *
  --> u : W;  hw : g * ‖l + u‖ ^ 2 ≤ dot (l + u) (B (l + u));  p1 : ‖s • v‖ ≤ ‖u‖;  p2 : ‖t • δ‖ ≤ ‖u‖
  --> h3 : ‖B u‖ ≤ g / 5 * ‖u‖ + g / 5 * ‖u‖
  have h4 : ‖u‖ ≤ ‖l + u‖ + ‖l‖ := by simpa using norm_sub_le (l + u) l
  have h5 := (dot_bound (norm_add_le (l + u) l) (show ‖B u‖ ≤ 2 / 5 * g * (‖l + u‖ + ‖l‖) by nlinarith)).2
  --> h5 : dot (l + u + l) (B u) ≤ (‖l + u‖ + ‖l‖) * (2 / 5 * g * (‖l + u‖ + ‖l‖))
  simp only [map_add, dot_add, add_dot, hB u l] at hw h5
  --> hw : g * ‖l + u‖ ^ 2 ≤ dot l (B l) + dot l (B u) + (dot l (B u) + dot u (B u))
  --> h5 : dot l (B u) + dot u (B u) + dot l (B u) ≤ (‖l + u‖ + ‖l‖) * (2 / 5 * g * (‖l + u‖ + ‖l‖))
  have h6 : (‖l + u‖ + ‖l‖) ^ 2 ≤ 0 := le_of_mul_le_mul_left
    (by linarith [hq l hl, mul_nonneg hg.le (sq_nonneg (‖l + u‖ - ‖l‖))]) hg
  have h7 : ‖l + u‖ + ‖l‖ = 0 := by simpa using h6
  have l0 : l = 0 := norm_le_zero_iff.1 (by linarith [norm_nonneg (l + u)])
  have s0 : s • v = 0 := norm_le_zero_iff.1 (by linarith)
  have t0 : t • δ = 0 := norm_le_zero_iff.1 (by linarith)
  simp only [smul_eq_zero, v0, δ0, or_false] at s0 t0
  --> s0 : s = 0;  t0 : t = 0
  subst l0 s0 t0
  --> hl : 0 ∈ L;  h4 : ‖u‖ ≤ ‖0 + u‖ + ‖0‖
  --> hw : g * ‖0 + u‖ ^ 2 ≤ dot 0 (B 0) + dot 0 (B u) + (dot 0 (B u) + dot u (B u))
  --> h5 : dot 0 (B u) + dot u (B u) + dot 0 (B u) ≤ (‖0 + u‖ + ‖0‖) * (2 / 5 * g * (‖0 + u‖ + ‖0‖))
  --> h6 : (‖0 + u‖ + ‖0‖) ^ 2 ≤ 0;  h7 : ‖0 + u‖ + ‖0‖ = 0;  p1 : ‖0 • v‖ ≤ ‖u‖;  p2 : ‖0 • δ‖ ≤ ‖u‖
  --> hx : (⟨0, hl⟩, 0, 0) ≠ 0
  exact hx rfl

/-- The Kato–Temple inequality along one direction, with the trial vector `φ + t χ`. -/
lemma direction {P : W →ₗ[ℂ] W} (hB : Symm B) (hP : Symm P) (hg : 0 < g) (g1 : g ≤ 1) (hl : Low B 4 (-g))
    (hh : High B g) (hrel : ∀ u, |dot u (P u)| ≤ 3 * (dot u (B u) + 5 * ‖u‖ ^ 2)) {φ χ : W} {t C : ℝ}
    (φ1 : 0.99 ≤ ‖φ‖) (φ2 : ‖φ‖ ≤ 1.01) (χ1 : ‖χ‖ ≤ 3) (χ2 : ‖P χ‖ ≤ C) (r0 : ‖B φ‖ ≤ t ^ 3)
    (r1 : ‖B χ + P φ‖ ≤ η) (t0 : 0 < t) (t1 : 300 * t ≤ g) (t2 : t ^ 2 + t * C ≤ η / 20)
    (t3 : 10 * t * η ≤ g) (t4 : t * (2 + 6 * t + 3 * C) ≤ η ^ 2 / g / 2) :
    IsGLB {E | Low (B + (t : ℂ) • P) 5 E} (ev (B + (t : ℂ) • P)) ∧
    |ev (B + (t : ℂ) • P) * (‖φ‖ ^ 2 + 2 * t * dot φ χ + t ^ 2 * dot χ χ) - t * dot φ (P φ) -
      t ^ 2 * (dot χ (B χ) + 2 * dot χ (P φ))| ≤ 4 * (η ^ 2 / g) * t ^ 2 := by
  have η0 : 0 ≤ η := (norm_nonneg _).trans r1
  have ta : |t| ≤ t := (abs_of_pos t0).le
  have q (u v : W) : dot u ((B + (t : ℂ) • P) v) = dot u (B v) + t * dot u (P v) := by
    rw [LinearMap.add_apply, LinearMap.smul_apply, dot_add, dot_smul]
  have hu : 0.98 ≤ ‖φ + (t : ℂ) • χ‖ := by
    have := norm_sub_le (φ + (t : ℂ) • χ) ((t : ℂ) • χ)
    --> this : ‖φ + ↑t • χ - ↑t • χ‖ ≤ ‖φ + ↑t • χ‖ + ‖↑t • χ‖
    rw [add_sub_cancel_right] at this
    --> this : ‖φ‖ ≤ ‖φ + ↑t • χ‖ + ‖↑t • χ‖
    linarith [norm_rsmul_le ta χ1]
  have t5 : 0 ≤ 1 - 3 * t := by linarith
  have t6 : 0 ≤ g / 10 - 15 * t - 3 * t * g := by nlinarith
  obtain ⟨h1, h2⟩ := temple (A := B + (t : ℂ) • P) (E := 0) (g := 0.9 * g) (η := 1.1 * t * η)
    (u := φ + (t : ℂ) • χ) (fun u v => by rw [q, q, hB u v, hP u v]) (by positivity)
    (hl.mono fun c hc => by
      --> c : W;  hc : dot c (B c) ≤ -g * ‖c‖ ^ 2  ⊢ dot c ((B + ↑t • P) c) ≤ (0 - 0.9 * g) * ‖c‖ ^ 2
      rw [q]
      --> ⊢ dot c (B c) + t * dot c (P c) ≤ (0 - 0.9 * g) * ‖c‖ ^ 2
      linarith [mul_le_mul_of_nonneg_left (abs_le.1 (hrel c)).2 t0.le, mul_le_mul_of_nonneg_left hc t0.le,
        mul_nonneg t6 (sq_nonneg ‖c‖), show 0 ≤ t * g * ‖c‖ ^ 2 by positivity])
    (hh.mono fun c hc => by
      --> c : W;  hc : g * ‖c‖ ^ 2 ≤ dot c (B c)  ⊢ (0 + 0.9 * g) * ‖c‖ ^ 2 ≤ dot c ((B + ↑t • P) c)
      rw [q]
      --> ⊢ (0 + 0.9 * g) * ‖c‖ ^ 2 ≤ dot c (B c) + t * dot c (P c)
      linarith [mul_le_mul_of_nonneg_left (abs_le.1 (hrel c)).1 t0.le, mul_le_mul_of_nonneg_left hc t5,
        mul_nonneg t6 (sq_nonneg ‖c‖)])
    (norm_pos_iff.1 (by linarith))
    (by
      --> ⊢ ‖(sh (B + ↑t • P) 0) (φ + ↑t • χ)‖ ≤ 1.1 * t * η * ‖φ + ↑t • χ‖
      have : sh (B + (t : ℂ) • P) 0 (φ + (t : ℂ) • χ) = B φ + (t : ℂ) • ((B χ + P φ) + (t : ℂ) • P χ) := by
        simp only [sh_apply, LinearMap.add_apply, LinearMap.smul_apply, map_add, map_smul,
          Complex.ofReal_zero]; /-> ⊢ B φ + ↑t • P φ - 0 • φ + ↑t • (B χ + ↑t • P χ - 0 • χ) = B φ + ↑t • (B χ + P φ + ↑t • P χ) -/ module
      rw [this]
      --> ⊢ ‖B φ + ↑t • (B χ + P φ + ↑t • P χ)‖ ≤ 1.1 * t * η * ‖φ + ↑t • χ‖
      refine (norm_add_le_of_le r0 (norm_rsmul_le ta (norm_add_le_of_le r1 (norm_rsmul_le ta χ2)))).trans ?_
      --> ⊢ t ^ 3 + t * (η + t * C) ≤ 1.1 * t * η * ‖φ + ↑t • χ‖
      have h : 0 ≤ t * η := by positivity
      linarith [mul_le_mul_of_nonneg_left t2 t0.le, mul_le_mul_of_nonneg_left hu h])
    (by positivity) (by linarith)
  --> h1 : IsGLB {E | Low (B + ↑t • P) 5 E} (ev (B + ↑t • P))
  --> h2 : |(ev (B + ↑t • P) - 0) * ‖φ + ↑t • χ‖ ^ 2 - dot (φ + ↑t • χ) ((sh (B + ↑t • P) 0) (φ + ↑t • χ))| ≤ 5 / 2 * (1.1 * t * η) ^ 2 / (0.9 * g) * ‖φ + ↑t • χ‖ ^ 2
  refine ⟨h1, ?_⟩
  --> ⊢ |ev (B + ↑t • P) * (‖φ‖ ^ 2 + 2 * t * dot φ χ + t ^ 2 * dot χ χ) - t * dot φ (P φ) - t ^ 2 * (dot χ (B χ) + 2 * dot χ (P φ))| ≤ 4 * (η ^ 2 / g) * t ^ 2
  have hu2 : ‖φ + (t : ℂ) • χ‖ ≤ 1.02 := (norm_add_le_of_le φ2 (norm_rsmul_le ta χ1)).trans (by linarith)
  have h3 := h2.trans (show _ ≤ 5 / 2 * (1.1 * t * η) ^ 2 / (0.9 * g) * 1.02 ^ 2 by gcongr)
  --> h3 : |(ev (B + ↑t • P) - 0) * ‖φ + ↑t • χ‖ ^ 2 - dot (φ + ↑t • χ) ((sh (B + ↑t • P) 0) (φ + ↑t • χ))| ≤ 5 / 2 * (1.1 * t * η) ^ 2 / (0.9 * g) * 1.02 ^ 2
  rw [show 5 / 2 * (1.1 * t * η) ^ 2 / (0.9 * g) = 121 / 36 * (η ^ 2 / g * t ^ 2) by field_simp; /-> ⊢ 5 * 1.1 ^ 2 * η ^ 2 * 36 = 2 * η ^ 2 * 0.9 * 121 -/ ring,
    dot_sh, q, ← dot_self] at h3
  --> h3 : |(ev (B + ↑t • P) - 0) * dot (φ + ↑t • χ) (φ + ↑t • χ) - (dot (φ + ↑t • χ) (B (φ + ↑t • χ)) + t * dot (φ + ↑t • χ) (P (φ + ↑t • χ)) - 0 * dot (φ + ↑t • χ) (φ + ↑t • χ))| ≤ 121 / 36 * (η ^ 2 / g * t ^ 2) * 1.02 ^ 2
  simp only [map_add, map_smul, dot_add, add_dot, dot_smul, smul_dot, hB φ χ, hP φ χ, dot_self φ,
    dot_comm χ φ] at h3
  --> h3 : |(ev (B + ↑t • P) - 0) * (‖φ‖ ^ 2 + t * dot φ χ + t * (dot φ χ + t * dot χ χ)) - (dot φ (B φ) + t * dot χ (B φ) + t * (dot χ (B φ) + t * dot χ (B χ)) + t * (dot φ (P φ) + t * dot χ (P φ) + t * (dot χ (P φ) + t * dot χ (P χ))) - 0 * (‖φ‖ ^ 2 + t * dot φ χ + t * (dot φ χ + t * dot χ χ)))| ≤ …
  have b1 := dot_bound φ2 r0
  --> b1 : -(1.01 * t ^ 3) ≤ dot φ (B φ) ∧ dot φ (B φ) ≤ 1.01 * t ^ 3
  have b2 := dot_bound (norm_rsmul_le ta χ1) r0
  --> b2 : -(t * 3 * t ^ 3) ≤ dot (↑t • χ) (B φ) ∧ dot (↑t • χ) (B φ) ≤ t * 3 * t ^ 3
  have b3 := dot_bound (norm_rsmul_le (abs_of_pos (pow_pos t0 3)).le χ1) χ2
  --> b3 : -(t ^ 3 * 3 * C) ≤ dot (↑(t ^ 3) • χ) (P χ) ∧ dot (↑(t ^ 3) • χ) (P χ) ≤ t ^ 3 * 3 * C
  rw [smul_dot] at b2 b3
  --> b2 : -(t * 3 * t ^ 3) ≤ t * dot χ (B φ) ∧ t * dot χ (B φ) ≤ t * 3 * t ^ 3
  --> b3 : -(t ^ 3 * 3 * C) ≤ t ^ 3 * dot χ (P χ) ∧ t ^ 3 * dot χ (P χ) ≤ t ^ 3 * 3 * C
  have b4 := mul_le_mul_of_nonneg_left t4 (sq_nonneg t)
  --> b4 : t ^ 2 * (t * (2 + 6 * t + 3 * C)) ≤ t ^ 2 * (η ^ 2 / g / 2)
  have b5 : 0 ≤ η ^ 2 / g * t ^ 2 := by positivity
  have b6 := pow_pos t0 3
  --> b6 : 0 < t ^ 3
  rw [abs_le] at h3 ⊢
  --> h3 : -(121 / 36 * (η ^ 2 / g * t ^ 2) * 1.02 ^ 2) ≤ … ∧ (ev (B + ↑t • P) - 0) * (‖φ‖ ^ 2 + t * dot φ χ + t * (dot φ χ + t * dot χ χ)) - (dot φ (B φ) + t * dot χ (B φ) + t * (dot χ (B φ) + t * dot χ (B χ)) + t * (dot φ (P φ) + t * dot χ (P φ) + t * (dot χ (P φ) + t * dot χ (P χ))) - 0 * (‖φ‖ ^ 2 + t * dot φ χ + t * (dot φ χ + t * dot χ χ))) ≤ …
  --> ⊢ -(4 * (η ^ 2 / g) * t ^ 2) ≤ … ∧ ev (B + ↑t • P) * (‖φ‖ ^ 2 + 2 * t * dot φ χ + t ^ 2 * dot χ χ) - t * dot φ (P φ) - t ^ 2 * (dot χ (B χ) + 2 * dot χ (P φ)) ≤ 4 * (η ^ 2 / g) * t ^ 2
  constructor <;> linarith [h3.1, h3.2, b1.1, b1.2, b2.1, b2.2, b3.1, b3.2]

def comb {V : Type} [AddCommGroup V] [Module ℂ V] (v : Fin 3 → V) (x y z : ℝ) : V :=
  (x : ℂ) • v 0 + (y : ℂ) • v 1 + (z : ℂ) • v 2

lemma comb_apply (P : Fin 3 → W →ₗ[ℂ] W) (x y z : ℝ) (u : W) :
    comb P x y z u = comb (fun i => P i u) x y z := rfl

lemma norm_comb {v : Fin 3 → W} {x y z a : ℝ} (h : x ^ 2 + y ^ 2 + z ^ 2 = 1) (hv : ∀ i, ‖v i‖ ≤ a) :
    ‖comb v x y z‖ ≤ 7 / 4 * a := by
  have h1 : |x| + |y| + |z| ≤ 7 / 4 := by
    linarith [sq_abs x, sq_abs y, sq_abs z, sq_nonneg (|x| - 7 / 12), sq_nonneg (|y| - 7 / 12),
      sq_nonneg (|z| - 7 / 12)]
  refine (norm_add_le_of_le (norm_add_le_of_le (norm_rsmul_le le_rfl (hv 0)) (norm_rsmul_le le_rfl (hv 1)))
    (norm_rsmul_le le_rfl (hv 2))).trans ?_
  --> ⊢ |x| * a + |y| * a + |z| * a ≤ 7 / 4 * a
  linarith [mul_le_mul_of_nonneg_right h1 ((norm_nonneg _).trans (hv 0))]

/-- The sum over the twelve rotations of a tetrahedron. -/
def orbit (f : ℝ → ℝ → ℝ → ℝ) (x y z : ℝ) : ℝ :=
  (f x y z + f y z x + f z x y) + (f x (-y) (-z) + f (-y) (-z) x + f (-z) x (-y)) +
  (f y (-z) (-x) + f (-z) (-x) y + f (-x) y (-z)) + (f z (-x) (-y) + f (-x) (-y) z + f (-y) z (-x))

lemma orbit_le {G : ℝ → ℝ → ℝ → Prop} (h1 : ∀ {x y z}, G x y z → G y z x)
    (h2 : ∀ {x y z}, G x y z → G x (-y) (-z)) {f : ℝ → ℝ → ℝ → ℝ} {a x y z : ℝ}
    (hf : ∀ x y z, G x y z → |f x y z| ≤ a) (h : G x y z) : |orbit f x y z| ≤ 12 * a := by
  have k {x y z} (h : G x y z) : -(3 * a) ≤ f x y z + f y z x + f z x y ∧ f x y z + f y z x + f z x y ≤ 3 * a := by
    have := abs_le.1 (hf _ _ _ h); have := abs_le.1 (hf _ _ _ (h1 h)); have := abs_le.1 (hf _ _ _ (h1 (h1 h)))
    --> this✝¹ : -a ≤ f x y z ∧ f x y z ≤ a;  this✝ : -a ≤ f y z x ∧ f y z x ≤ a
    --> this : -a ≤ f z x y ∧ f z x y ≤ a
    constructor <;> linarith
  have := k h; have := k (h2 h); have := k (h2 (h1 h)); have := k (h2 (h1 (h1 h)))
  --> this✝² : -(3 * a) ≤ f x y z + f y z x + f z x y ∧ f x y z + f y z x + f z x y ≤ 3 * a
  --> this✝¹ : -(3 * a) ≤ f x (-y) (-z) + f (-y) (-z) x + f (-z) x (-y) ∧ f x (-y) (-z) + f (-y) (-z) x + f (-z) x (-y) ≤ 3 * a
  --> this✝ : -(3 * a) ≤ f y (-z) (-x) + f (-z) (-x) y + f (-x) y (-z) ∧ f y (-z) (-x) + f (-z) (-x) y + f (-x) y (-z) ≤ 3 * a
  --> this : -(3 * a) ≤ f z (-x) (-y) + f (-x) (-y) z + f (-y) z (-x) ∧ f z (-x) (-y) + f (-x) (-y) z + f (-y) z (-x) ≤ 3 * a
  rw [abs_le, orbit]; /-> ⊢ -(12 * a) ≤ f x y z + f y z x + f z x y + (f x (-y) (-z) + f (-y) (-z) x + f (-z) x (-y)) + (f y (-z) (-x) + f (-z) (-x) y + f (-x) y (-z)) + (f z (-x) (-y) + f (-x) (-y) z + f (-y) z (-x)) ∧ f x y z + f y z x + f z x y + (f x (-y) (-z) + f (-y) (-z) x + f (-z) x (-y)) + (f y (-z) (-x) + f (-z) (-x) y + f (-x) y (-z)) + (f z (-x) (-y) + f (-x) (-y) z + f (-y) z (-x)) ≤ 12 * a -/ constructor <;> linarith

open Topology Filter in
lemma small {f : ℝ → ℝ} {a : ℝ} (hf : Continuous f) (h0 : f 0 = 0) (ha : 0 < a) : ∀ᶠ t in 𝓝[>] 0, f t ≤ a :=
  nhdsWithin_le_nhds ((hf.tendsto 0).eventually_le_const (by rwa [h0]))

open Topology Filter in
lemma isotropic {P : Fin 3 → W →ₗ[ℂ] W} {χ : Fin 3 → W} {m ζ : ℝ} {e : ℝ → ℝ → ℝ → ℝ} (hB : Symm B)
    (hP : ∀ i, Symm (P i)) (hg : 0 < g) (g1 : g ≤ 1) (hl : Low B 4 (-g)) (hh : High B g)
    (hrel : ∀ i u, ‖P i u‖ ^ 2 ≤ dot u (B u) + 4 * ‖u‖ ^ 2) (hχ : ∀ i, ‖χ i‖ ≤ 1) (η0 : 0 < η)
    (hφ : ∀ τ > 0, ∃ φ, ‖B φ‖ ≤ τ ∧ 0.99 ≤ ‖φ‖ ∧ ‖φ‖ ≤ 1.01 ∧ (∀ i, ‖B (χ i) + P i φ‖ ≤ η) ∧
      |∑ i, (dot (χ i) (B (χ i)) + 2 * dot (χ i) (P i φ)) - 3 * m * ‖φ‖ ^ 2| ≤ ζ)
    (he : ∀ x y z a, IsGLB {E | Low (B + comb P x y z) 5 E} a → e x y z = a)
    (e1 : ∀ x y z, e y z x = e x y z) (e2 : ∀ x y z, e x (-y) (-z) = e x y z) :
    ∀ᶠ t in 𝓝[>] 0, ∀ x y z, x ^ 2 + y ^ 2 + z ^ 2 = 1 →
      |e (t * x) (t * y) (t * z) - m * t ^ 2| ≤ (ζ / 2 + 13 * (η ^ 2 / g)) * t ^ 2 := by
  obtain ⟨C, hC⟩ : ∃ C, ∀ p : Fin 3 × Fin 3, ‖P p.1 (χ p.2)‖ ≤ C := Finite.exists_le _
  obtain ⟨N, hN⟩ : ∃ N, N = dot (χ 0) (χ 0) + dot (χ 1) (χ 1) + dot (χ 2) (χ 2) := ⟨_, rfl⟩
  have N0 : 0 ≤ N := by simp only [hN, dot_self]; /-> ⊢ 0 ≤ ‖χ 0‖ ^ 2 + ‖χ 1‖ ^ 2 + ‖χ 2‖ ^ 2 -/ positivity
  filter_upwards [self_mem_nhdsWithin, small (f := fun t => 300 * t) (by fun_prop) (by simp) hg,
    small (f := fun t => t ^ 2 + t * (7 / 4 * (7 / 4 * C))) (a := 7 / 4 * η / 20) (by fun_prop) (by simp) (by positivity),
    small (f := fun t => 10 * t * (7 / 4 * η)) (by fun_prop) (by simp) hg,
    small (f := fun t => t * (2 + 6 * t + 3 * (7 / 4 * (7 / 4 * C)))) (a := (7 / 4 * η) ^ 2 / g / 2) (by fun_prop)
      (by simp) (by positivity),
    small (f := fun t => |m * t ^ 2 * N|) (a := η ^ 2 / g) (by fun_prop) (by simp) (by positivity)]
    with t t0 t1 t2 t3 t4 t5 x y z hn
  --> t : ℝ;  t0 : t ∈ Set.Ioi 0;  t1 : 300 * t ≤ g
  --> t2 : t ^ 2 + t * (7 / 4 * (7 / 4 * C)) ≤ 7 / 4 * η / 20;  t3 : 10 * t * (7 / 4 * η) ≤ g
  --> t4 : t * (2 + 6 * t + 3 * (7 / 4 * (7 / 4 * C))) ≤ (7 / 4 * η) ^ 2 / g / 2
  --> t5 : |m * t ^ 2 * N| ≤ η ^ 2 / g;  x y z : ℝ;  hn : x ^ 2 + y ^ 2 + z ^ 2 = 1
  replace t0 : 0 < t := t0
  obtain ⟨φ, r0, φ1, φ2, r1, hF⟩ := hφ (t ^ 3) (by positivity)
  --> φ : W;  r0 : ‖B φ‖ ≤ t ^ 3;  φ1 : 0.99 ≤ ‖φ‖;  φ2 : ‖φ‖ ≤ 1.01
  --> r1 : ∀ (i : Fin 3), ‖B (χ i) + (P i) φ‖ ≤ η
  --> hF : |∑ i, (dot (χ i) (B (χ i)) + 2 * dot (χ i) ((P i) φ)) - 3 * m * ‖φ‖ ^ 2| ≤ ζ
  generalize hΔ : e (t * x) (t * y) (t * z) = Δ
  --> Δ : ℝ;  hΔ : e (t * x) (t * y) (t * z) = Δ  ⊢ |Δ - m * t ^ 2| ≤ (ζ / 2 + 13 * (η ^ 2 / g)) * t ^ 2
  have key := orbit_le (G := fun x y z => x ^ 2 + y ^ 2 + z ^ 2 = 1 ∧ e (t * x) (t * y) (t * z) = Δ)
    (fun h => ⟨by linarith [h.1], by rw [e1, h.2]⟩) (fun h => ⟨by linarith [h.1], by rw [mul_neg, mul_neg, e2, h.2]⟩)
    (f := fun x y z => Δ * (‖φ‖ ^ 2 + 2 * t * dot φ (comb χ x y z) + t ^ 2 * dot (comb χ x y z) (comb χ x y z)) -
      t * dot φ (comb P x y z φ) -
      t ^ 2 * (dot (comb χ x y z) (B (comb χ x y z)) + 2 * dot (comb χ x y z) (comb P x y z φ)))
    (a := 4 * ((7 / 4 * η) ^ 2 / g) * t ^ 2) (by
      --> ⊢ ∀ (x y z : ℝ), x ^ 2 + y ^ 2 + z ^ 2 = 1 ∧ e (t * x) (t * y) (t * z) = Δ → |Δ * (‖φ‖ ^ 2 + 2 * t * dot φ (comb χ x y z) + t ^ 2 * dot (comb χ x y z) (comb χ x y z)) - t * dot φ ((comb P x y z) φ) - t ^ 2 * (dot (comb χ x y z) (B (comb χ x y z)) + 2 * dot (comb χ x y z) ((comb P x y z) φ))| ≤ 4 * ((7 / 4 * η) ^ 2 / g) * t ^ 2
      rintro x y z ⟨hn, hΔ⟩
      --> hn✝ : x✝ ^ 2 + y✝ ^ 2 + z✝ ^ 2 = 1;  hΔ✝ : e (t * x✝) (t * y✝) (t * z✝) = Δ
      obtain ⟨h1, h2⟩ := direction (P := comb P x y z) (χ := comb χ x y z) hB
        (fun u v => by simp only [comb_apply]; simp only [comb, dot_add, dot_smul, hP _ u v]) hg g1 hl hh
        (fun u => by
          --> u : W  ⊢ |dot u ((comb P x y z) u)| ≤ 3 * (dot u (B u) + 5 * ‖u‖ ^ 2)
          have h0 := (sq_nonneg _).trans (hrel 0 u)
          --> h0 : 0 ≤ dot u (B u) + 4 * ‖u‖ ^ 2
          have h1 := dot_bound (le_refl ‖u‖) (norm_comb hn fun i => Real.le_sqrt_of_sq_le (hrel i u))
          --> h1 : -(‖u‖ * (7 / 4 * √(dot u (B u) + 4 * ‖u‖ ^ 2))) ≤ dot u (comb (fun i => (P i) u) x y z) ∧ dot u (comb (fun i => (P i) u) x y z) ≤ ‖u‖ * (7 / 4 * √(dot u (B u) + 4 * ‖u‖ ^ 2))
          have h2 := Real.sq_sqrt h0
          --> h2 : √(dot u (B u) + 4 * ‖u‖ ^ 2) ^ 2 = dot u (B u) + 4 * ‖u‖ ^ 2
          have h3 := sq_nonneg (‖u‖ - √(dot u (B u) + 4 * ‖u‖ ^ 2))
          --> h3 : 0 ≤ (‖u‖ - √(dot u (B u) + 4 * ‖u‖ ^ 2)) ^ 2
          rw [comb_apply, abs_le]; /-> ⊢ -(3 * (dot u (B u) + 5 * ‖u‖ ^ 2)) ≤ dot u (comb (fun i => (P i) u) x y z) ∧ dot u (comb (fun i => (P i) u) x y z) ≤ 3 * (dot u (B u) + 5 * ‖u‖ ^ 2) -/ constructor <;> linarith [sq_nonneg ‖u‖, h1.1, h1.2])
        φ1 φ2 ((norm_comb hn hχ).trans (by norm_num))
        (norm_comb (v := fun i => P i (comb χ x y z)) hn fun i => by
          --> i : Fin 3  ⊢ ‖(P i) (comb χ x y z)‖ ≤ 7 / 4 * C
          simpa only [comb, map_add, map_smul] using norm_comb (v := fun j => P i (χ j)) hn fun j => hC (i, j))
        r0 (le_trans (le_of_eq (by
          --> ⊢ ‖B (comb χ x y z) + (comb P x y z) φ‖ = ‖comb (fun i => B (χ i) + (P i) φ) x y z‖
          congr 1; rw [comb_apply]; simp only [comb, map_add, map_smul]; module)) (norm_comb hn r1))
        t0 t1 t2 t3 t4
      --> h1 : IsGLB {E | Low (B + ↑t • comb P x y z) 5 E} (ev (B + ↑t • comb P x y z))
      --> h2 : |ev (B + ↑t • comb P x y z) * (‖φ‖ ^ 2 + 2 * t * dot φ (comb χ x y z) + t ^ 2 * dot (comb χ x y z) (comb χ x y z)) - t * dot φ ((comb P x y z) φ) - t ^ 2 * (dot (comb χ x y z) (B (comb χ x y z)) + 2 * dot (comb χ x y z) ((comb P x y z) φ))| ≤ 4 * ((7 / 4 * η) ^ 2 / g) * t ^ 2
      have : (t : ℂ) • comb P x y z = comb P (t * x) (t * y) (t * z) := by
        simp only [comb, smul_add, smul_smul, Complex.ofReal_mul]
      rw [this] at h1 h2
      --> h1 : IsGLB {E | Low (B + comb P (t * x) (t * y) (t * z)) 5 E} (ev (B + comb P (t * x) (t * y) (t * z)))
      --> h2 : |ev (B + comb P (t * x) (t * y) (t * z)) * … - t * dot φ ((comb P x y z) φ) - …| ≤ 4 * ((7 / 4 * η) ^ 2 / g) * t ^ 2
      rwa [← he _ _ _ _ h1, hΔ] at h2) ⟨hn, hΔ⟩
  --> key : |orbit (fun x y z => Δ * (‖φ‖ ^ 2 + 2 * t * dot φ (comb χ x y z) + t ^ 2 * dot (comb χ x y z) (comb χ x y z)) - t * dot φ ((comb P x y z) φ) - t ^ 2 * (dot (comb χ x y z) (B (comb χ x y z)) + 2 * dot (comb χ x y z) ((comb P x y z) φ))) x y z| ≤ 12 * (4 * ((7 / 4 * η) ^ 2 / g) * t ^ 2)
  obtain ⟨F, hF2⟩ : ∃ F, F = ∑ i, (dot (χ i) (B (χ i)) + 2 * dot (χ i) (P i φ)) - 3 * m * ‖φ‖ ^ 2 := ⟨_, rfl⟩
  rw [← hF2] at hF
  --> hF : |F| ≤ ζ
  replace key : |12 * ((Δ - m * t ^ 2) * (‖φ‖ ^ 2 + t ^ 2 * N / 3)) - 4 * t ^ 2 * F + 4 * t ^ 2 * (m * t ^ 2 * N)| ≤
      147 * (η ^ 2 / g) * t ^ 2 := by
    refine le_trans (le_of_eq ?_) (key.trans_eq (by ring))
    --> ⊢ … = |orbit (fun x y z => Δ * (‖φ‖ ^ 2 + 2 * t * dot φ (comb χ x y z) + t ^ 2 * dot (comb χ x y z) (comb χ x y z)) - t * dot φ ((comb P x y z) φ) - t ^ 2 * (dot (comb χ x y z) (B (comb χ x y z)) + 2 * dot (comb χ x y z) ((comb P x y z) φ))) x y z|
    congr 1
    --> ⊢ 12 * ((Δ - m * t ^ 2) * (‖φ‖ ^ 2 + t ^ 2 * N / 3)) - 4 * t ^ 2 * F + 4 * t ^ 2 * (m * t ^ 2 * N) = orbit (fun x y z => Δ * (‖φ‖ ^ 2 + 2 * t * dot φ (comb χ x y z) + t ^ 2 * dot (comb χ x y z) (comb χ x y z)) - t * dot φ ((comb P x y z) φ) - t ^ 2 * (dot (comb χ x y z) (B (comb χ x y z)) + 2 * dot (comb χ x y z) ((comb P x y z) φ))) x y z
    simp only [orbit, comb_apply]
    simp only [comb, map_add, map_smul, dot_add, add_dot, dot_smul, smul_dot, hF2, hN, Fin.sum_univ_three]
    linear_combination (4 * t ^ 2 * (dot (χ 0) (B (χ 0)) + dot (χ 1) (B (χ 1)) + dot (χ 2) (B (χ 2)) +
      2 * (dot (χ 0) (P 0 φ) + dot (χ 1) (P 1 φ) + dot (χ 2) (P 2 φ)) -
      Δ * (dot (χ 0) (χ 0) + dot (χ 1) (χ 1) + dot (χ 2) (χ 2)))) * hn
  have ζ0 := (abs_nonneg _).trans hF
  --> ζ0 : 0 ≤ ζ
  have k2 : |(Δ - m * t ^ 2) * (‖φ‖ ^ 2 + t ^ 2 * N / 3)| ≤ (ζ / 3 + 151 / 12 * (η ^ 2 / g)) * t ^ 2 := by
    rw [abs_le] at key hF t5 ⊢
    --> t5 : -(η ^ 2 / g) ≤ m * t ^ 2 * N ∧ m * t ^ 2 * N ≤ η ^ 2 / g;  hF : -ζ ≤ F ∧ F ≤ ζ
    --> key : -(147 * (η ^ 2 / g) * t ^ 2) ≤ … ∧ 12 * ((Δ - m * t ^ 2) * (‖φ‖ ^ 2 + t ^ 2 * N / 3)) - 4 * t ^ 2 * F + 4 * t ^ 2 * (m * t ^ 2 * N) ≤ 147 * (η ^ 2 / g) * t ^ 2
    --> ⊢ -((ζ / 3 + 151 / 12 * (η ^ 2 / g)) * t ^ 2) ≤ … ∧ (Δ - m * t ^ 2) * (‖φ‖ ^ 2 + t ^ 2 * N / 3) ≤ …
    have w {a b : ℝ} (h : a ≤ b) := mul_le_mul_of_nonneg_left h (sq_nonneg t)
    --> w : ∀ {a b : ℝ}, a ≤ b → t ^ 2 * a ≤ t ^ 2 * b
    constructor <;> linarith [key.1, key.2, w hF.1, w hF.2, w t5.1, w t5.2]
  have k3 : 0.98 ≤ |‖φ‖ ^ 2 + t ^ 2 * N / 3| :=
    le_trans (by linarith [mul_nonneg (sq_nonneg t) N0, sq_nonneg (‖φ‖ - 1)]) (le_abs_self _)
  rw [abs_mul] at k2
  --> k2 : |Δ - m * t ^ 2| * |‖φ‖ ^ 2 + t ^ 2 * N / 3| ≤ (ζ / 3 + 151 / 12 * (η ^ 2 / g)) * t ^ 2
  linarith [mul_le_mul_of_nonneg_left k3 (abs_nonneg (Δ - m * t ^ 2)), mul_nonneg ζ0 (sq_nonneg t),
    show 0 ≤ η ^ 2 / g * t ^ 2 by positivity]

open Topology Filter in
/-- Wigner's 2n + 1 theorem with an error bound: residuals of size `ε` give the curvature to `300 ε² / g`. -/
theorem curvature {H : W →ₗ[ℂ] W} {P : Fin 3 → W →ₗ[ℂ] W} {ψ ω : W} {χ : Fin 3 → W} {m μ ε : ℝ} (hH : Symm H)
    (hP : ∀ i, Symm (P i)) (g1 : g ≤ 1) (hl : Low H 4 (E - g)) (hh : High H (E + g))
    (hrel : ∀ i u, ‖P i u‖ ^ 2 ≤ (g / 10) ^ 2 * (dot u (sh H E u) + 3 * ‖u‖ ^ 2))
    (hsol : ∀ a, ∃ C, 0 < C ∧ ∀ r, ∃ s, ‖sh H a s - r‖ ≤ C * ‖s‖ ∧ ‖s‖ ^ 2 ≤ dot s r)
    (e1 : ∀ x y z, ev (H + comb P y z x) = ev (H + comb P x y z))
    (e2 : ∀ x y z, ev (H + comb P x (-y) (-z)) = ev (H + comb P x y z))
    (ε0 : 0 < ε) (ε1 : 10000 * ε ≤ g) (hμ : |μ - 3 * m| ≤ ε) (hm : |m| ≤ g / 100)
    (hψ : ‖ψ‖ = 1) (hχ : ∀ i, ‖χ i‖ ≤ 1) (hω : ‖ω‖ ≤ 1) (r0 : ‖sh H E ψ‖ ≤ ε)
    (r1 : ∀ i, ‖sh H E (χ i) + P i ψ‖ ≤ ε) (r2 : ‖sh H E ω + ∑ i, P i (χ i) - (μ : ℂ) • ψ‖ ≤ ε)
    (hS : |∑ i, dot (χ i) (χ i) + 2 * dot ψ ω| ≤ ε)
    (hF : |dot ω (sh H E ψ) + ∑ i, dot (χ i) (sh H E (χ i) + P i ψ) +
      dot ψ (sh H E ω + ∑ i, P i (χ i) - (μ : ℂ) • ψ) + (μ - 3 * m)| ≤ ε ^ 2) :
    ∀ᶠ t in 𝓝[>] 0, ∀ x y z, x ^ 2 + y ^ 2 + z ^ 2 = 1 →
      |ev (H + comb P (t * x) (t * y) (t * z)) - ev H - m * t ^ 2| ≤ 300 * ε ^ 2 / g * t ^ 2 := by
  have hg : 0 < g := by linarith
  obtain ⟨d, rfl⟩ : ∃ d, ε = g * d := ⟨ε / g, by field_simp⟩
  --> ⊢ ∀ᶠ (t : ℝ) in 𝓝[>] 0, ∀ (x y z : ℝ), x ^ 2 + y ^ 2 + z ^ 2 = 1 → … ≤ 300 * (g * d) ^ 2 / g * t ^ 2
  have d0 : 0 < d := pos_of_mul_pos_right ε0 hg.le
  have d1 : d ≤ 1 / 10000 := le_of_mul_le_mul_left (by linarith) hg
  obtain ⟨hglb, ht⟩ := temple (η := g * d) (u := ψ) hH hg hl hh (by rintro rfl; simp at hψ) (by rwa [hψ, mul_one])
    ε0.le (by linarith)
  --> hglb : IsGLB {E | Low H 5 E} (ev H)
  --> ht : |(ev H - E) * ‖ψ‖ ^ 2 - dot ψ ((sh H E) ψ)| ≤ 5 / 2 * (g * d) ^ 2 / g * ‖ψ‖ ^ 2
  obtain ⟨s, hs⟩ : ∃ s, ev H = E + s := ⟨ev H - E, by ring⟩
  have s1 : |s| ≤ 1.01 * (g * d) := by
    rw [hψ, hs, show 5 / 2 * (g * d) ^ 2 / g = 5 / 2 * (g * d * d) by field_simp, abs_le] at ht
    --> ht : -(5 / 2 * (g * d * d) * 1 ^ 2) ≤ (E + s - E) * 1 ^ 2 - dot ψ ((sh H E) ψ) ∧ (E + s - E) * 1 ^ 2 - dot ψ ((sh H E) ψ) ≤ 5 / 2 * (g * d * d) * 1 ^ 2
    have := dot_bound hψ.le r0
    --> this : -(1 * (g * d)) ≤ dot ψ ((sh H E) ψ) ∧ dot ψ ((sh H E) ψ) ≤ 1 * (g * d)
    have := mul_le_mul_of_nonneg_left d1 ε0.le
    --> this : g * d * d ≤ g * d * (1 / 10000)
    rw [abs_le]; /-> ⊢ -(1.01 * (g * d)) ≤ s ∧ s ≤ 1.01 * (g * d) -/ constructor <;> linarith
  have s2 := abs_le.1 s1
  --> s2 : -(1.01 * (g * d)) ≤ s ∧ s ≤ 1.01 * (g * d)
  have hB := hH.sh (ev H)
  --> hB : Symm (sh H (ev H))
  have hl' : Low (sh H (ev H)) 4 (-(0.99 * g)) := hl.sh (by linarith)
  have hh' : High (sh H (ev H)) (0.99 * g) := hh.sh (by linarith)
  have hA (u : W) : sh H E u = sh H (ev H) u + (s : ℂ) • u := by
    simp only [sh_apply, hs]; push_cast; /-> ⊢ H u - ↑E • u = H u - (↑E + ↑s) • u + ↑s • u -/ module
  have hrel' (i u) : ‖P i u‖ ^ 2 ≤ (g / 10) ^ 2 * (dot u (sh H (ev H) u) + 4 * ‖u‖ ^ 2) := by
    refine (hrel i u).trans (mul_le_mul_of_nonneg_left ?_ (sq_nonneg _))
    --> ⊢ dot u ((sh H E) u) + 3 * ‖u‖ ^ 2 ≤ dot u ((sh H (ev H)) u) + 4 * ‖u‖ ^ 2
    rw [hA, dot_add, dot_smul, dot_self]
    --> ⊢ dot u ((sh H (ev H)) u) + s * ‖u‖ ^ 2 + 3 * ‖u‖ ^ 2 ≤ dot u ((sh H (ev H)) u) + 4 * ‖u‖ ^ 2
    linarith [mul_le_mul_of_nonneg_right (show s ≤ 1 by linarith) (sq_nonneg ‖u‖)]
  obtain ⟨C, C0, hC⟩ := hsol (ev H)
  --> C : ℝ;  C0 : 0 < C;  hC : ∀ (r : W), ∃ s, ‖(sh H (ev H)) s - r‖ ≤ C * ‖s‖ ∧ ‖s‖ ^ 2 ≤ dot s r
  have hv (τ) (hτ : τ > 0) := approx hB (by positivity) hl' (by simpa using glb_sh hglb (ev H)) C0 hC hτ
  --> hv : ∀ τ > 0, ∃ v, v ≠ 0 ∧ ‖(sh H (ev H)) v‖ ≤ τ * ‖v‖
  have he (x y z a) (h : IsGLB {E | Low (sh H (ev H) + comb P x y z) 5 E} a) : ev (H + comb P x y z) - ev H = a := by
    have h2 := glb_sh h (-ev H)
    --> h2 : IsGLB {E | Low (sh (sh H (ev H) + comb P x y z) (-ev H)) 5 E} (a - -ev H)
    rw [show sh (sh H (ev H) + comb P x y z) (-ev H) = H + comb P x y z by
      simp only [sh]; push_cast; module] at h2
    --> h2 : IsGLB {E | Low (H + comb P x y z) 5 E} (a - -ev H)
    rw [ev, h2.csInf_eq h2.nonempty]; /-> ⊢ a - -ev H - ev H = a -/ ring
  generalize sh H (ev H) = B at *
  --> B : W →ₗ[ℂ] W;  hB : Symm B;  hl' : Low B 4 (-(0.99 * g));  hh' : High B (0.99 * g)
  --> hA : ∀ (u : W), (sh H E) u = B u + ↑s • u
  --> hrel' : ∀ (i : Fin 3) (u : W), ‖(P i) u‖ ^ 2 ≤ (g / 10) ^ 2 * (dot u (B u) + 4 * ‖u‖ ^ 2)
  --> hC : ∀ (r : W), ∃ s, ‖B s - r‖ ≤ C * ‖s‖ ∧ ‖s‖ ^ 2 ≤ dot s r
  --> hv : ∀ τ > 0, ∃ v, v ≠ 0 ∧ ‖B v‖ ≤ τ * ‖v‖
  --> he : ∀ (x y z a : ℝ), IsGLB {E | Low (B + comb P x y z) 5 E} a → ev (H + comb P x y z) - ev H = a
  refine (isotropic (e := fun x y z => ev (H + comb P x y z) - ev H) (η := 4.4 * (g * d)) (ζ := 80 * (g * d ^ 2))
    (m := m) hB hP (by positivity) (by linarith) hl' hh' (fun i u => ?_) hχ (by positivity) (fun τ hτ => ?_) he
    (fun x y z => by rw [e1]) (fun x y z => by rw [e2])).mono fun t ht x y z hn => (ht x y z hn).trans ?_
  --> i : Fin 3;  u : W  ⊢ ‖(P i) u‖ ^ 2 ≤ dot u (B u) + 4 * ‖u‖ ^ 2
  · exact (hrel' i u).trans (mul_le_of_le_one_left
      (nonneg_of_mul_nonneg_right ((sq_nonneg _).trans (hrel' i u)) (by positivity))
      (pow_le_one₀ (by positivity) (by linarith)))
  swap
  --> t : ℝ
  --> ht : ∀ (x y z : ℝ), x ^ 2 + y ^ 2 + z ^ 2 = 1 → |ev (H + comb P (t * x) (t * y) (t * z)) - ev H - m * t ^ 2| ≤ (80 * (g * d ^ 2) / 2 + 13 * ((4.4 * (g * d)) ^ 2 / (0.99 * g))) * t ^ 2
  --> x y z : ℝ;  hn : x ^ 2 + y ^ 2 + z ^ 2 = 1
  --> ⊢ (80 * (g * d ^ 2) / 2 + 13 * ((4.4 * (g * d)) ^ 2 / (0.99 * g))) * t ^ 2 ≤ 300 * (g * d) ^ 2 / g * t ^ 2
  · gcongr
    --> ⊢ 80 * (g * d ^ 2) / 2 + 13 * ((4.4 * (g * d)) ^ 2 / (0.99 * g)) ≤ 300 * (g * d) ^ 2 / g
    rw [show (4.4 * (g * d)) ^ 2 / (0.99 * g) = 176 / 9 * (g * d ^ 2) by field_simp; /-> ⊢ 4.4 ^ 2 * 9 = 0.99 * 176 -/ ring,
      show 300 * (g * d) ^ 2 / g = 300 * (g * d ^ 2) by field_simp]
    --> ⊢ 80 * (g * d ^ 2) / 2 + 13 * (176 / 9 * (g * d ^ 2)) ≤ 300 * (g * d ^ 2)
    linarith [show 0 ≤ g * d ^ 2 by positivity]
  --> τ : ℝ;  hτ : τ > 0
  --> ⊢ ∃ φ, ‖B φ‖ ≤ τ ∧ 0.99 ≤ ‖φ‖ ∧ ‖φ‖ ≤ 1.01 ∧ (∀ (i : Fin 3), ‖B (χ i) + (P i) φ‖ ≤ 4.4 * (g * d)) ∧ |∑ i, (dot (χ i) (B (χ i)) + 2 * dot (χ i) ((P i) φ)) - 3 * m * ‖φ‖ ^ 2| ≤ 80 * (g * d ^ 2)
  obtain ⟨σ, σ0, σ1, σ2⟩ : ∃ σ, 0 < σ ∧ σ ≤ τ ∧ σ ≤ g * d ^ 2 :=
    ⟨min τ _, lt_min hτ (by positivity), min_le_left _ _, min_le_right _ _⟩
  have d2 := mul_le_mul_of_nonneg_left d1 ε0.le
  --> d2 : g * d * d ≤ g * d * (1 / 10000)
  have r0' := norm_sub_le_of_le r0 (norm_rsmul_le s1 hψ.le)
  --> r0' : ‖(sh H E) ψ - ↑s • ψ‖ ≤ g * d + 1.01 * (g * d) * 1
  rw [hA, add_sub_cancel_right] at r0'
  --> r0' : ‖B ψ‖ ≤ g * d + 1.01 * (g * d) * 1
  obtain ⟨δ, δ1, δ2, δ3⟩ := nearby (e := 2.1 * (g * d)) hB (by positivity) hl' hh' hv hψ (by linarith) σ0 (by linarith)
  --> δ : W;  δ1 : ‖B (ψ + δ)‖ ≤ σ;  δ2 : ‖B δ‖ ≤ 2.1 * (g * d);  δ3 : 0.99 * g * ‖δ‖ ≤ 5 * (2.1 * (g * d))
  replace δ3 : ‖δ‖ ≤ 11 * d := le_of_mul_le_mul_left (by linarith) hg
  have g2 : g * (g * d ^ 2) ≤ g * d ^ 2 := mul_le_of_le_one_left (by positivity) g1
  refine ⟨ψ + δ, δ1.trans σ1, ?_, by linarith [norm_add_le ψ δ], fun i => ?_, ?_⟩
  --> ⊢ 0.99 ≤ ‖ψ + δ‖
  · have := norm_sub_le (ψ + δ) δ
    --> this : ‖ψ + δ - δ‖ ≤ ‖ψ + δ‖ + ‖δ‖
    rw [add_sub_cancel_right] at this; /-> this : ‖ψ‖ ≤ ‖ψ + δ‖ + ‖δ‖ -/ linarith
  --> i : Fin 3  ⊢ ‖B (χ i) + (P i) (ψ + δ)‖ ≤ 4.4 * (g * d)
  · have p : ‖P i δ‖ ≤ g / 10 * (23 * d) := by
      refine le_of_sq_le_sq ((hrel' i δ).trans ?_) (by positivity)
      --> ⊢ (g / 10) ^ 2 * (dot δ (B δ) + 4 * ‖δ‖ ^ 2) ≤ (g / 10 * (23 * d)) ^ 2
      rw [mul_pow]; gcongr
      --> ⊢ dot δ (B δ) + 4 * ‖δ‖ ^ 2 ≤ (23 * d) ^ 2
      linarith [(dot_bound δ3 δ2).2, (dot_bound δ3 δ3).2, dot_self δ, sq_nonneg d,
        mul_le_mul_of_nonneg_right g1 (sq_nonneg d)]
    rw [show B (χ i) + P i (ψ + δ) = sh H E (χ i) + P i ψ - (s : ℂ) • χ i + P i δ by rw [hA, map_add]; /-> ⊢ B (χ i) + ((P i) ψ + (P i) δ) = B (χ i) + ↑s • χ i + (P i) ψ - ↑s • χ i + (P i) δ -/ abel]
    --> ⊢ ‖(sh H E) (χ i) + (P i) ψ - ↑s • χ i + (P i) δ‖ ≤ 4.4 * (g * d)
    exact (norm_add_le_of_le (norm_sub_le_of_le (r1 i) (norm_rsmul_le s1 (hχ i))) p).trans (by linarith)
  --> ⊢ |∑ i, (dot (χ i) (B (χ i)) + 2 * dot (χ i) ((P i) (ψ + δ))) - 3 * m * ‖ψ + δ‖ ^ 2| ≤ 80 * (g * d ^ 2)
  · have b1 := dot_bound δ3 (norm_add_le_of_le (norm_sub_le_of_le r2 (norm_rsmul_le s1 hω)) (norm_rsmul_le hμ hψ.le))
    --> b1 : -(11 * d * (g * d + 1.01 * (g * d) * 1 + g * d * 1)) ≤ dot δ ((sh H E) ω + ∑ i, (P i) (χ i) - ↑μ • ψ - ↑s • ω + ↑(μ - 3 * m) • ψ) ∧ dot δ ((sh H E) ω + ∑ i, (P i) (χ i) - ↑μ • ψ - ↑s • ω + ↑(μ - 3 * m) • ψ) ≤ 11 * d * (g * d + 1.01 * (g * d) * 1 + g * d * 1)
    have b2 := dot_bound hω δ1
    --> b2 : -(1 * σ) ≤ dot ω (B (ψ + δ)) ∧ dot ω (B (ψ + δ)) ≤ 1 * σ
    have b3 := dot_bound δ3 (norm_rsmul_le hm δ3)
    --> b3 : -(11 * d * (g / 100 * (11 * d))) ≤ dot δ (↑m • δ) ∧ dot δ (↑m • δ) ≤ 11 * d * (g / 100 * (11 * d))
    have b4 := abs_le.1 ((abs_mul _ _).trans_le (mul_le_mul s1 hS (abs_nonneg _) (by positivity)))
    --> b4 : -(1.01 * (g * d) * (g * d)) ≤ s * (∑ i, dot (χ i) (χ i) + 2 * dot ψ ω) ∧ s * (∑ i, dot (χ i) (χ i) + 2 * dot ψ ω) ≤ 1.01 * (g * d) * (g * d)
    have b5 : dot ψ ψ = 1 := by rw [dot_self, hψ, one_pow]
    have b6 : 0 ≤ g * d ^ 2 := by positivity
    rw [abs_le] at hF ⊢
    --> hF : -(g * d) ^ 2 ≤ … ∧ dot ω ((sh H E) ψ) + ∑ i, dot (χ i) ((sh H E) (χ i) + (P i) ψ) + dot ψ ((sh H E) ω + ∑ i, (P i) (χ i) - ↑μ • ψ) + (μ - 3 * m) ≤ (g * d) ^ 2
    --> ⊢ -(80 * (g * d ^ 2)) ≤ … ∧ ∑ i, (dot (χ i) (B (χ i)) + 2 * dot (χ i) ((P i) (ψ + δ))) - 3 * m * ‖ψ + δ‖ ^ 2 ≤ 80 * (g * d ^ 2)
    rw [← dot_self]
    --> ⊢ -(80 * (g * d ^ 2)) ≤ … - 3 * m * dot (ψ + δ) (ψ + δ) ∧ … - 3 * m * dot (ψ + δ) (ψ + δ) ≤ 80 * (g * d ^ 2)
    simp only [hA, Fin.sum_univ_three, map_add, dot_add, add_dot, dot_sub, dot_smul, hB _ ω, hP _ ψ (χ _),
      hP _ δ (χ _), dot_comm ω ψ, dot_comm ψ δ, b5] at b1 b2 b3 b4 hF ⊢
    --> b1 : … ≤ dot ω (B δ) + s * dot δ ω + (dot (χ 0) ((P 0) δ) + dot (χ 1) ((P 1) δ) + dot (χ 2) ((P 2) δ)) - μ * dot δ ψ - s * dot δ ω + (μ - 3 * m) * dot δ ψ ∧ dot ω (B δ) + s * dot δ ω + (dot (χ 0) ((P 0) δ) + dot (χ 1) ((P 1) δ) + dot (χ 2) ((P 2) δ)) - μ * dot δ ψ - s * dot δ ω + (μ - 3 * m) * dot δ ψ ≤ …
    --> b2 : -(1 * σ) ≤ dot ω (B ψ) + dot ω (B δ) ∧ dot ω (B ψ) + dot ω (B δ) ≤ 1 * σ
    --> b3 : -(11 * d * (g / 100 * (11 * d))) ≤ m * dot δ δ ∧ m * dot δ δ ≤ 11 * d * (g / 100 * (11 * d))
    --> b4 : -(1.01 * (g * d) * (g * d)) ≤ s * (dot (χ 0) (χ 0) + dot (χ 1) (χ 1) + dot (χ 2) (χ 2) + 2 * dot ψ ω) ∧ s * (dot (χ 0) (χ 0) + dot (χ 1) (χ 1) + dot (χ 2) (χ 2) + 2 * dot ψ ω) ≤ 1.01 * (g * d) * (g * d)
    --> ⊢ (long)
    constructor
    --> ⊢ -(80 * (g * d ^ 2)) ≤ dot (χ 0) (B (χ 0)) + 2 * (dot (χ 0) ((P 0) ψ) + dot (χ 0) ((P 0) δ)) + (dot (χ 1) (B (χ 1)) + 2 * (dot (χ 1) ((P 1) ψ) + dot (χ 1) ((P 1) δ))) + (dot (χ 2) (B (χ 2)) + 2 * (dot (χ 2) ((P 2) ψ) + dot (χ 2) ((P 2) δ))) - 3 * m * (1 + dot δ ψ + (dot δ ψ + dot δ δ))
    · linarith only [b1.1, b2.2, b3.2, b4.2, hF.1, σ2, g2, b6]
    --> ⊢ dot (χ 0) (B (χ 0)) + 2 * (dot (χ 0) ((P 0) ψ) + dot (χ 0) ((P 0) δ)) + (dot (χ 1) (B (χ 1)) + 2 * (dot (χ 1) ((P 1) ψ) + dot (χ 1) ((P 1) δ))) + (dot (χ 2) (B (χ 2)) + 2 * (dot (χ 2) ((P 2) ψ) + dot (χ 2) ((P 2) δ))) - 3 * m * (1 + dot δ ψ + (dot δ ψ + dot δ δ)) ≤ 80 * (g * d ^ 2)
    · linarith only [b1.2, b2.1, b3.1, b4.1, hF.2, σ2, g2, b6]

/-- The residual `r` may be as large as `ρ`, but a correction of size `δ` leaves only `5 δ` of it. -/
def Tame (A : W →ₗ[ℂ] W) (ρ δ : ℝ) (r : W) : Prop := ‖r‖ ≤ ρ ∧ ∃ d, ‖d‖ ≤ δ ∧ ‖r - A d‖ ≤ 5 * δ

open Topology Filter in
/-- The same after one more correction, which the numerics needn't compute. -/
theorem corrected {H : W →ₗ[ℂ] W} {P : Fin 3 → W →ₗ[ℂ] W} {ψ ω : W} {χ : Fin 3 → W} {m μ ρ δ : ℝ} (hH : Symm H)
    (hP : ∀ i, Symm (P i)) (g1 : g ≤ 1) (hl : Low H 4 (E - g)) (hh : High H (E + g))
    (hrel : ∀ i u, ‖P i u‖ ^ 2 ≤ (g / 10) ^ 2 * (dot u (sh H E u) + 3 * ‖u‖ ^ 2))
    (hrel2 : ∀ i u, ‖P i u‖ ^ 2 ≤ (1 / 2000) ^ 2 * (dot u (sh H E u) + 3 * ‖u‖ ^ 2))
    (hsol : ∀ a, ∃ C, 0 < C ∧ ∀ r, ∃ s, ‖sh H a s - r‖ ≤ C * ‖s‖ ∧ ‖s‖ ^ 2 ≤ dot s r)
    (e1 : ∀ x y z, ev (H + comb P y z x) = ev (H + comb P x y z))
    (e2 : ∀ x y z, ev (H + comb P x (-y) (-z)) = ev (H + comb P x y z))
    (δ0 : 0 < δ) (δ1 : 1000000 * δ ≤ g) (ρ1 : ρ ≤ 200000 * δ) (hμ : |μ - 3 * m| ≤ δ) (hm : |m| ≤ g / 200)
    (hψ : ‖ψ‖ = 1) (hχ : ∀ i, ‖χ i‖ ≤ 1 / 4) (hω : ‖ω‖ ≤ 1 / 4) (r0 : Tame (sh H E) ρ δ (sh H E ψ))
    (r1 : ∀ i, Tame (sh H E) ρ δ (sh H E (χ i) + P i ψ))
    (r2 : Tame (sh H E) ρ δ (sh H E ω + ∑ i, P i (χ i) - (μ : ℂ) • ψ))
    (hS : |∑ i, dot (χ i) (χ i) + 2 * dot ψ ω| ≤ δ)
    (hF : |dot ω (sh H E ψ) + ∑ i, dot (χ i) (sh H E (χ i) + P i ψ) +
      dot ψ (sh H E ω + ∑ i, P i (χ i) - (μ : ℂ) • ψ) + (μ - 3 * m)| ≤ δ ^ 2) :
    ∀ᶠ t in 𝓝[>] 0, ∀ x y z, x ^ 2 + y ^ 2 + z ^ 2 = 1 →
      |ev (H + comb P (t * x) (t * y) (t * z)) - ev H - m * t ^ 2| ≤
        (10800 * δ ^ 2 / g + 1.7 * δ * ρ + 12 * δ ^ 2) * t ^ 2 := by
  obtain ⟨r0, d0, n0, s0⟩ := r0
  --> r0 : ‖(sh H E) ψ‖ ≤ ρ;  d0 : W;  n0 : ‖d0‖ ≤ δ;  s0 : ‖(sh H E) ψ - (sh H E) d0‖ ≤ 5 * δ
  obtain ⟨r2, d2, n2, s2⟩ := r2
  --> r2 : ‖(sh H E) ω + ∑ i, (P i) (χ i) - ↑μ • ψ‖ ≤ ρ;  d2 : W;  n2 : ‖d2‖ ≤ δ
  --> s2 : ‖(sh H E) ω + ∑ i, (P i) (χ i) - ↑μ • ψ - (sh H E) d2‖ ≤ 5 * δ
  choose r1 d1 n1 s1 using r1
  --> r1 : ∀ (i : Fin 3), ‖(sh H E) (χ i) + (P i) ψ‖ ≤ ρ;  d1 : Fin 3 → W;  n1 : ∀ (i : Fin 3), ‖d1 i‖ ≤ δ
  --> s1 : ∀ (i : Fin 3), ‖(sh H E) (χ i) + (P i) ψ - (sh H E) (d1 i)‖ ≤ 5 * δ
  have ρ0 : 0 ≤ δ * ρ := mul_nonneg δ0.le ((norm_nonneg _).trans r0)
  have δ2 : δ ≤ 1 / 1000000 := by linarith only [δ1, g1]
  have δ3 := mul_le_mul_of_nonneg_left δ2 δ0.le
  --> δ3 : δ * δ ≤ δ * (1 / 1000000)
  have ρ2 := mul_le_mul_of_nonneg_left ρ1 δ0.le
  --> ρ2 : δ * ρ ≤ δ * (200000 * δ)
  have δ4 := sq_nonneg δ
  --> δ4 : 0 ≤ δ ^ 2
  have pd (i) {r d : W} (h1 : ‖r‖ ≤ ρ) (h2 : ‖d‖ ≤ δ) (h3 : ‖r - sh H E d‖ ≤ 5 * δ) : ‖P i d‖ ≤ δ / 4 := by
    have h4 := norm_sub_le_of_le h1 h3
    --> h4 : ‖r - (r - (sh H E) d)‖ ≤ ρ + 5 * δ
    rw [sub_sub_cancel] at h4
    --> h4 : ‖(sh H E) d‖ ≤ ρ + 5 * δ
    refine le_of_sq_le_sq ?_ (by positivity)
    --> ⊢ ‖(P i) d‖ ^ 2 ≤ (δ / 4) ^ 2
    linarith only [hrel2 i d, (dot_bound h2 h4).2, (dot_bound h2 h2).2, dot_self d, ρ2, δ4]
  have μ1 : |μ| ≤ 0.05 := by
    rw [abs_le] at hμ hm ⊢; /-> hμ : -δ ≤ μ - 3 * m ∧ μ - 3 * m ≤ δ;  hm : -(g / 200) ≤ m ∧ m ≤ g / 200  ⊢ -5e-2 ≤ μ ∧ μ ≤ 5e-2 -/ constructor <;> linarith only [hμ.1, hμ.2, hm.1, hm.2, g1, δ2]
  have t0 : ‖sh H E (ψ - d0)‖ ≤ 5.8 * δ := by rw [map_sub]; /-> ⊢ ‖(sh H E) ψ - (sh H E) d0‖ ≤ 5.8 * δ -/ linarith only [s0, δ0]
  have t1 (i) : ‖sh H E (χ i - d1 i) + P i (ψ - d0)‖ ≤ 5.8 * δ := by
    refine le_of_eq_of_le ?_ ((norm_sub_le_of_le (s1 i) (pd i r0 n0 s0)).trans (by linarith only [δ0]))
    --> ⊢ ‖(sh H E) (χ i - d1 i) + (P i) (ψ - d0)‖ = ‖(sh H E) (χ i) + (P i) ψ - (sh H E) (d1 i) - (P i) d0‖
    congr 1; simp only [map_sub]; /-> ⊢ (sh H E) (χ i) - (sh H E) (d1 i) + ((P i) ψ - (P i) d0) = … -/ abel
  have t2 : ‖sh H E (ω - d2) + ∑ i, P i (χ i - d1 i) - (μ : ℂ) • (ψ - d0)‖ ≤ 5.8 * δ := by
    have p (i) := pd i (r1 i) (n1 i) (s1 i)
    --> p : ∀ (i : Fin 3), ‖(P i) (d1 i)‖ ≤ δ / 4
    refine le_of_eq_of_le ?_ ((norm_add_le_of_le (norm_sub_le_of_le (norm_sub_le_of_le (norm_sub_le_of_le s2 (p 0))
      (p 1)) (p 2)) (norm_rsmul_le μ1 n0)).trans (by linarith only [δ0]))
    --> ⊢ … = ‖(sh H E) ω + ∑ i, (P i) (χ i) - ↑μ • ψ - (sh H E) d2 - (P 0) (d1 0) - (P 1) (d1 1) - (P 2) (d1 2) + ↑μ • d0‖
    congr 1; simp only [map_sub, Fin.sum_univ_three]; /-> ⊢ (sh H E) ω - (sh H E) d2 + ((P 0) (χ 0) - (P 0) (d1 0) + ((P 1) (χ 1) - (P 1) (d1 1)) + ((P 2) (χ 2) - (P 2) (d1 2))) - ↑μ • (ψ - d0) = (sh H E) ω + ((P 0) (χ 0) + (P 1) (χ 1) + (P 2) (χ 2)) - ↑μ • ψ - (sh H E) d2 - (P 0) (d1 0) - (P 1) (d1 1) - (P 2) (d1 2) + ↑μ • d0 -/ module
  have hS' : |∑ i, dot (χ i - d1 i) (χ i - d1 i) + 2 * dot (ψ - d0) (ω - d2)| ≤ 5.8 * δ := by
    have a (i) := dot_bound (n1 i) (norm_sub_le_of_le (hχ i) (n1 i))
    --> a : ∀ (i : Fin 3), -(δ * (1 / 4 + δ)) ≤ dot (d1 i) (χ i - d1 i) ∧ dot (d1 i) (χ i - d1 i) ≤ δ * (1 / 4 + δ)
    have b (i) := dot_bound (hχ i) (n1 i)
    --> b : ∀ (i : Fin 3), -(1 / 4 * δ) ≤ dot (χ i) (d1 i) ∧ dot (χ i) (d1 i) ≤ 1 / 4 * δ
    have c := dot_bound n0 (norm_sub_le_of_le hω n2)
    --> c : -(δ * (1 / 4 + δ)) ≤ dot d0 (ω - d2) ∧ dot d0 (ω - d2) ≤ δ * (1 / 4 + δ)
    have d := dot_bound hψ.le n2
    --> d : -(1 * δ) ≤ dot ψ d2 ∧ dot ψ d2 ≤ 1 * δ
    simp only [abs_le, Fin.sum_univ_three, dot_sub, sub_dot] at hS a c ⊢
    --> hS : -δ ≤ dot (χ 0) (χ 0) + dot (χ 1) (χ 1) + dot (χ 2) (χ 2) + 2 * dot ψ ω ∧ dot (χ 0) (χ 0) + dot (χ 1) (χ 1) + dot (χ 2) (χ 2) + 2 * dot ψ ω ≤ δ
    --> a : ∀ (i : Fin 3), -(δ * (1 / 4 + δ)) ≤ dot (d1 i) (χ i) - dot (d1 i) (d1 i) ∧ dot (d1 i) (χ i) - dot (d1 i) (d1 i) ≤ δ * (1 / 4 + δ)
    --> c : -(δ * (1 / 4 + δ)) ≤ dot d0 ω - dot d0 d2 ∧ dot d0 ω - dot d0 d2 ≤ δ * (1 / 4 + δ)  ⊢ (long)
    constructor
    --> ⊢ -(5.8 * δ) ≤ dot (χ 0) (χ 0) - dot (d1 0) (χ 0) - (dot (χ 0) (d1 0) - dot (d1 0) (d1 0)) + (dot (χ 1) (χ 1) - dot (d1 1) (χ 1) - (dot (χ 1) (d1 1) - dot (d1 1) (d1 1))) + (dot (χ 2) (χ 2) - dot (d1 2) (χ 2) - (dot (χ 2) (d1 2) - dot (d1 2) (d1 2))) + 2 * (dot ψ ω - dot d0 ω - (dot ψ d2 - dot d0 d2))
    · linarith only [hS.1, (a 0).2, (a 1).2, (a 2).2, (b 0).2, (b 1).2, (b 2).2, c.2, d.2, δ3, δ0]
    --> ⊢ dot (χ 0) (χ 0) - dot (d1 0) (χ 0) - (dot (χ 0) (d1 0) - dot (d1 0) (d1 0)) + (dot (χ 1) (χ 1) - dot (d1 1) (χ 1) - (dot (χ 1) (d1 1) - dot (d1 1) (d1 1))) + (dot (χ 2) (χ 2) - dot (d1 2) (χ 2) - (dot (χ 2) (d1 2) - dot (d1 2) (d1 2))) + 2 * (dot ψ ω - dot d0 ω - (dot ψ d2 - dot d0 d2)) ≤ 5.8 * δ
    · linarith only [hS.2, (a 0).1, (a 1).1, (a 2).1, (b 0).1, (b 1).1, (b 2).1, c.1, d.1, δ3, δ0]
  obtain ⟨F, eF⟩ : ∃ F, F = dot (ω - d2) (sh H E (ψ - d0)) + ∑ i, dot (χ i - d1 i) (sh H E (χ i - d1 i) + P i (ψ - d0)) +
    dot (ψ - d0) (sh H E (ω - d2) + ∑ i, P i (χ i - d1 i) - (μ : ℂ) • (ψ - d0)) := ⟨_, rfl⟩
  have hF' : |F + (μ - 3 * m)| ≤ 5 * (δ * ρ) + 30 * δ ^ 2 := by
    have a := dot_bound n2 (norm_add_le_of_le r0 t0)
    --> a : -(δ * (ρ + 5.8 * δ)) ≤ dot d2 ((sh H E) ψ + (sh H E) (ψ - d0)) ∧ dot d2 ((sh H E) ψ + (sh H E) (ψ - d0)) ≤ δ * (ρ + 5.8 * δ)
    have b (i) := dot_bound (n1 i) (norm_add_le_of_le (r1 i) (t1 i))
    --> b : ∀ (i : Fin 3), -(δ * (ρ + 5.8 * δ)) ≤ dot (d1 i) ((sh H E) (χ i) + (P i) ψ + ((sh H E) (χ i - d1 i) + (P i) (ψ - d0))) ∧ dot (d1 i) ((sh H E) (χ i) + (P i) ψ + ((sh H E) (χ i - d1 i) + (P i) (ψ - d0))) ≤ δ * (ρ + 5.8 * δ)
    have c := dot_bound n0 (norm_add_le_of_le r2 t2)
    --> c : -(δ * (ρ + 5.8 * δ)) ≤ dot d0 ((sh H E) ω + ∑ i, (P i) (χ i) - ↑μ • ψ + ((sh H E) (ω - d2) + ∑ i, (P i) (χ i - d1 i) - ↑μ • (ψ - d0))) ∧ dot d0 ((sh H E) ω + ∑ i, (P i) (χ i) - ↑μ • ψ + ((sh H E) (ω - d2) + ∑ i, (P i) (χ i - d1 i) - ↑μ • (ψ - d0))) ≤ δ * (ρ + 5.8 * δ)
    have hA := hH.sh E
    --> hA : Symm (sh H E)
    simp only [eF, abs_le, Fin.sum_univ_three, map_sub, dot_sub, sub_dot, dot_add, dot_smul, hA ψ d2, hA ω d0,
      hA (χ _) (d1 _), hP _ ψ (d1 _), hP _ (χ _) d0, dot_comm ψ d0] at hF a b c ⊢
    --> a : -(δ * (ρ + 5.8 * δ)) ≤ dot d2 ((sh H E) ψ) + (dot d2 ((sh H E) ψ) - dot d2 ((sh H E) d0)) ∧ dot d2 ((sh H E) ψ) + (dot d2 ((sh H E) ψ) - dot d2 ((sh H E) d0)) ≤ δ * (ρ + 5.8 * δ)
    --> b : ∀ (i : Fin 3), -(δ * (ρ + 5.8 * δ)) ≤ dot (d1 i) ((sh H E) (χ i)) + dot (d1 i) ((P i) ψ) + (dot (d1 i) ((sh H E) (χ i)) - dot (d1 i) ((sh H E) (d1 i)) + (dot (d1 i) ((P i) ψ) - dot (d1 i) ((P i) d0))) ∧ dot (d1 i) ((sh H E) (χ i)) + dot (d1 i) ((P i) ψ) + (dot (d1 i) ((sh H E) (χ i)) - dot (d1 i) ((sh H E) (d1 i)) + (dot (d1 i) ((P i) ψ) - dot (d1 i) ((P i) d0))) ≤ δ * (ρ + 5.8 * δ)
    --> ⊢ (long)
    constructor
    · linarith only [hF.1, a.2, (b 0).2, (b 1).2, (b 2).2, c.2]
    · linarith only [hF.2, a.1, (b 0).1, (b 1).1, (b 2).1, c.1]
  obtain ⟨b, b0, b1, b2, b3⟩ : ∃ b : ℝ, ‖(b : ℂ) • (ψ - d0)‖ = 1 ∧ |b| ≤ 1.01 ∧ |b ^ 2| ≤ 1.01 ∧ |1 - b ^ 2| ≤ 5 * δ := by
    have h1 := norm_sub_le ψ d0
    --> h1 : ‖ψ - d0‖ ≤ ‖ψ‖ + ‖d0‖
    have h2 := norm_sub_norm_le ψ d0
    --> h2 : ‖ψ‖ - ‖d0‖ ≤ ‖ψ - d0‖
    have h3 : 0 < ‖ψ - d0‖ := by linarith only [h2, hψ, n0, δ2]
    have h4 : ‖ψ - d0‖⁻¹ ≤ 1 + 2 * δ := by
      rw [inv_le_iff_one_le_mul₀ h3]
      --> ⊢ 1 ≤ (1 + 2 * δ) * ‖ψ - d0‖
      linarith only [δ3, δ0, mul_le_mul_of_nonneg_left (show 1 - δ ≤ ‖ψ - d0‖ by linarith only [h2, hψ, n0])
        (show 0 ≤ 1 + 2 * δ by positivity)]
    have h5 : 1 - δ ≤ ‖ψ - d0‖⁻¹ := by
      rw [← one_div, le_div_iff₀ h3]
      --> ⊢ (1 - δ) * ‖ψ - d0‖ ≤ 1
      linarith only [δ4, mul_le_mul_of_nonneg_left (show ‖ψ - d0‖ ≤ 1 + δ by linarith only [h1, hψ, n0])
        (show 0 ≤ 1 - δ by linarith only [δ2])]
    refine ⟨‖ψ - d0‖⁻¹, by rw [norm_rsmul, abs_inv, abs_norm, inv_mul_cancel₀ h3.ne'], ?_⟩
    --> ⊢ |‖ψ - d0‖⁻¹| ≤ 1.01 ∧ |‖ψ - d0‖⁻¹ ^ 2| ≤ 1.01 ∧ |1 - ‖ψ - d0‖⁻¹ ^ 2| ≤ 5 * δ
    have h6 := pow_le_pow_left₀ (inv_pos.2 h3).le h4 2
    --> h6 : ‖ψ - d0‖⁻¹ ^ 2 ≤ (1 + 2 * δ) ^ 2
    have h7 := sq_nonneg (‖ψ - d0‖⁻¹ - 1)
    --> h7 : 0 ≤ (‖ψ - d0‖⁻¹ - 1) ^ 2
    simp only [abs_le]
    --> ⊢ (-1.01 ≤ ‖ψ - d0‖⁻¹ ∧ ‖ψ - d0‖⁻¹ ≤ 1.01) ∧ (-1.01 ≤ ‖ψ - d0‖⁻¹ ^ 2 ∧ ‖ψ - d0‖⁻¹ ^ 2 ≤ 1.01) ∧ -(5 * δ) ≤ 1 - ‖ψ - d0‖⁻¹ ^ 2 ∧ 1 - ‖ψ - d0‖⁻¹ ^ 2 ≤ 5 * δ
    refine ⟨⟨?_, ?_⟩, ⟨?_, ?_⟩, ?_, ?_⟩ <;> linarith only [h4, h5, h6, h7, δ0, δ2, δ3]
  obtain ⟨e, he⟩ : ∃ e, b ^ 2 * (F + (μ - 3 * m)) + (1 - b ^ 2) * (μ - 3 * m) = 3 * e := ⟨_, (mul_div_cancel₀ _ three_ne_zero).symm⟩
  have mul {x y a b : ℝ} (h : |x| ≤ a) (k : |y| ≤ b) : -(a * b) ≤ x * y ∧ x * y ≤ a * b :=
    abs_le.1 ((abs_mul _ _).trans_le (mul_le_mul h k (abs_nonneg _) ((abs_nonneg _).trans h)))
  have e3 : e ≤ 1.7 * δ * ρ + 12 * δ ^ 2 := by linarith only [he, (mul b2 hF').2, (mul b3 hμ).2, ρ0, δ4]
  have e4 : -e ≤ 1.7 * δ * ρ + 12 * δ ^ 2 := by linarith only [he, (mul b2 hF').1, (mul b3 hμ).1, ρ0, δ4]
  have sc {u v : W} (h : ‖u‖ ≤ 5.8 * δ) (k : v = (b : ℂ) • u) : ‖v‖ ≤ 6 * δ :=
    k ▸ (norm_rsmul_le b1 h).trans (by linarith only [δ0])
  rw [abs_le] at hμ hm
  --> hμ : -δ ≤ μ - 3 * m ∧ μ - 3 * m ≤ δ;  hm : -(g / 200) ≤ m ∧ m ≤ g / 200
  refine (curvature (ψ := (b : ℂ) • (ψ - d0)) (ω := (b : ℂ) • (ω - d2)) (χ := fun i => (b : ℂ) • (χ i - d1 i))
    (m := m + e) (μ := μ) (ε := 6 * δ) hH hP g1 hl hh hrel hsol e1 e2 (by positivity) (by linarith only [δ0, δ1])
    (by rw [abs_le]; /-> ⊢ -(6 * δ) ≤ μ - 3 * (m + e) ∧ μ - 3 * (m + e) ≤ 6 * δ -/ constructor <;> linarith only [hμ.1, hμ.2, e3, e4, ρ2, δ3, δ0])
    (by rw [abs_le]; constructor <;> linarith only [hm.1, hm.2, e3, e4, ρ2, δ3, δ0, δ1]) b0
    (fun i => (norm_rsmul_le b1 (norm_sub_le_of_le (hχ i) (n1 i))).trans (by linarith only [δ2]))
    ((norm_rsmul_le b1 (norm_sub_le_of_le hω n2)).trans (by linarith only [δ2]))
    (sc t0 (map_smul _ _ _)) (fun i => sc (t1 i) (by simp only [map_smul, smul_add]))
    (sc t2 (by simp only [map_smul, Fin.sum_univ_three]; module)) ?_ ?_).mono fun t ht x y z hn => ?_
  --> ⊢ |∑ i, dot (↑b • (χ i - d1 i)) (↑b • (χ i - d1 i)) + 2 * dot (↑b • (ψ - d0)) (↑b • (ω - d2))| ≤ 6 * δ
  · have := mul b2 hS'
    --> this : -(1.01 * (5.8 * δ)) ≤ b ^ 2 * (∑ i, dot (χ i - d1 i) (χ i - d1 i) + 2 * dot (ψ - d0) (ω - d2)) ∧ b ^ 2 * (∑ i, dot (χ i - d1 i) (χ i - d1 i) + 2 * dot (ψ - d0) (ω - d2)) ≤ 1.01 * (5.8 * δ)
    simp only [abs_le, dot_smul, smul_dot, Fin.sum_univ_three] at this ⊢
    --> this : -(1.01 * (5.8 * δ)) ≤ b ^ 2 * (dot (χ 0 - d1 0) (χ 0 - d1 0) + dot (χ 1 - d1 1) (χ 1 - d1 1) + dot (χ 2 - d1 2) (χ 2 - d1 2) + 2 * dot (ψ - d0) (ω - d2)) ∧ b ^ 2 * (dot (χ 0 - d1 0) (χ 0 - d1 0) + dot (χ 1 - d1 1) (χ 1 - d1 1) + dot (χ 2 - d1 2) (χ 2 - d1 2) + 2 * dot (ψ - d0) (ω - d2)) ≤ 1.01 * (5.8 * δ)
    --> ⊢ -(6 * δ) ≤ b * (b * dot (χ 0 - d1 0) (χ 0 - d1 0)) + b * (b * dot (χ 1 - d1 1) (χ 1 - d1 1)) + b * (b * dot (χ 2 - d1 2) (χ 2 - d1 2)) + 2 * (b * (b * dot (ψ - d0) (ω - d2))) ∧ b * (b * dot (χ 0 - d1 0) (χ 0 - d1 0)) + b * (b * dot (χ 1 - d1 1) (χ 1 - d1 1)) + b * (b * dot (χ 2 - d1 2) (χ 2 - d1 2)) + 2 * (b * (b * dot (ψ - d0) (ω - d2))) ≤ 6 * δ
    constructor <;> linarith only [this.1, this.2, δ0]
  --> ⊢ |dot (↑b • (ω - d2)) ((sh H E) (↑b • (ψ - d0))) + ∑ i, dot (↑b • (χ i - d1 i)) ((sh H E) (↑b • (χ i - d1 i)) + (P i) (↑b • (ψ - d0))) + dot (↑b • (ψ - d0)) ((sh H E) (↑b • (ω - d2)) + ∑ i, (P i) (↑b • (χ i - d1 i)) - ↑μ • ↑b • (ψ - d0)) + (μ - 3 * (m + e))| ≤ (6 * δ) ^ 2
  · simp only [eF, abs_le, map_smul, dot_add, dot_sub, dot_smul, smul_dot, Fin.sum_univ_three] at he ⊢
    constructor <;> linarith only [he, δ4]
  --> t : ℝ
  --> ht : ∀ (x y z : ℝ), x ^ 2 + y ^ 2 + z ^ 2 = 1 → |ev (H + comb P (t * x) (t * y) (t * z)) - ev H - (m + e) * t ^ 2| ≤ 300 * (6 * δ) ^ 2 / g * t ^ 2
  --> x y z : ℝ;  hn : x ^ 2 + y ^ 2 + z ^ 2 = 1
  · have h := abs_le.1 (ht x y z hn)
    --> h : -(300 * (6 * δ) ^ 2 / g * t ^ 2) ≤ ev (H + comb P (t * x) (t * y) (t * z)) - ev H - (m + e) * t ^ 2 ∧ ev (H + comb P (t * x) (t * y) (t * z)) - ev H - (m + e) * t ^ 2 ≤ 300 * (6 * δ) ^ 2 / g * t ^ 2
    rw [show 300 * (6 * δ) ^ 2 = 10800 * δ ^ 2 by ring] at h
    --> h : -(10800 * δ ^ 2 / g * t ^ 2) ≤ … ∧ … ≤ 10800 * δ ^ 2 / g * t ^ 2
    rw [abs_le]
    --> ⊢ -(… * t ^ 2) ≤ ev (H + comb P (t * x) (t * y) (t * z)) - ev H - m * t ^ 2 ∧ ev (H + comb P (t * x) (t * y) (t * z)) - ev H - m * t ^ 2 ≤ (10800 * δ ^ 2 / g + 1.7 * δ * ρ + 12 * δ ^ 2) * t ^ 2
    constructor <;> linarith only [h.1, h.2, mul_le_mul_of_nonneg_right e3 (sq_nonneg t),
      mul_le_mul_of_nonneg_right e4 (sq_nonneg t)]

end
end Mass

/-! # The Hamiltonian as an operator on `Wave`, its symmetry, and the gaps around the fifth band -/
namespace Mass
noncomputable section
open ComplexConjugate Finset

abbrev Z3 := Fin 3 → ℤ

lemma tsum_wave {M : Type} [AddCommMonoid M] [TopologicalSpace M] (u : Wave) {s : Finset Z3}
    (hs : u.support ⊆ s) {f : Z3 → M} (h : ∀ m, u m = 0 → f m = 0) : ∑' m, f m = ∑ m ∈ s, f m :=
  tsum_eq_sum fun m hm => h m (Finsupp.notMem_support_iff.1 fun h => hm (hs h))
lemma summ {M : Type} [AddCommMonoid M] [TopologicalSpace M] (u : Wave) {f : Z3 → M}
    (h : ∀ m, u m = 0 → f m = 0) : Summable f :=
  summable_of_ne_finset_zero (s := u.support) fun m hm => h m (Finsupp.notMem_support_iff.1 hm)

lemma re_self (u : Wave) : (∑' m, conj (u m) * u m).re = ∑ m ∈ u.support, ‖u m‖ ^ 2 := by
  rw [tsum_wave u subset_rfl (by simp), Complex.re_sum]
  --> ⊢ ∑ i ∈ u.support, ((starRingEnd ℂ) (u i) * u i).re = ∑ m ∈ u.support, ‖u m‖ ^ 2
  simp only [Complex.conj_mul', ← Complex.ofReal_pow, Complex.ofReal_re]

@[reducible] def waveCore : InnerProductSpace.Core ℂ Wave where
  inner u v := ∑' m, conj (u m) * v m
  conj_inner_symm u v := by simp [Complex.conj_tsum, mul_comm]
  re_inner_nonneg u := le_of_le_of_eq (by positivity) (re_self u).symm
  add_left u v w := by
    --> ⊢ ∑' (m : Fin 3 → ℤ), (starRingEnd ℂ) ((u + v) m) * w m = ∑' (m : Fin 3 → ℤ), (starRingEnd ℂ) (u m) * w m + ∑' (m : Fin 3 → ℤ), (starRingEnd ℂ) (v m) * w m
    simp only [Finsupp.add_apply, map_add, add_mul]
    --> ⊢ ∑' (m : Fin 3 → ℤ), ((starRingEnd ℂ) (u m) * w m + (starRingEnd ℂ) (v m) * w m) = …
    exact (summ w (by simp +contextual)).tsum_add (summ w (by simp +contextual))
  smul_left u v t := by simp [mul_assoc, tsum_mul_left]
  definite u h := by
    --> ⊢ u = 0
    have h2 : ∑ m ∈ u.support, ‖u m‖ ^ 2 = 0 := (re_self u).symm.trans (congrArg Complex.re h)
    rw [sum_eq_zero_iff_of_nonneg (fun _ _ => by positivity)] at h2
    --> h2 : ∀ i ∈ u.support, ‖u i‖ ^ 2 = 0
    ext m; /-> m : Fin 3 → ℤ  ⊢ u m = 0 m -/ simpa using h2 m

instance waveNorm : NormedAddCommGroup Wave := waveCore.toNormedAddCommGroup
instance waveInner : InnerProductSpace ℂ Wave := InnerProductSpace.ofCore waveCore.toCore

lemma dot_wave (u v : Wave) : dot u v = ∑' m, (conj (u m) * v m).re :=
  Complex.re_tsum (summ u (by simp +contextual))
lemma dot_on (u v : Wave) {s : Finset Z3} (hs : u.support ⊆ s) : dot u v = ∑ m ∈ s, (conj (u m) * v m).re := by
  rw [dot_wave, tsum_wave u hs (by simp +contextual)]
lemma re_conj_mul (z : ℂ) : (conj z * z).re = ‖z‖ ^ 2 := by
  simp only [Complex.conj_mul', ← Complex.ofReal_pow, Complex.ofReal_re]
lemma norm_on (u : Wave) {s : Finset Z3} (hs : u.support ⊆ s) : ‖u‖ ^ 2 = ∑ m ∈ s, ‖u m‖ ^ 2 := by
  simp only [← dot_self u, dot_on u u hs, re_conj_mul]

def mulC (f : Z3 → ℂ) : Wave →ₗ[ℂ] Wave where
  toFun u := Finsupp.onFinset u.support (fun m => f m * u m) (by simp)
  map_add' u v := by ext; /-> a✝ : Fin 3 → ℤ  ⊢ (Finsupp.onFinset (u + v).support (fun m => f m * (u + v) m) ⋯) a✝ = (Finsupp.onFinset u.support (fun m => f m * u m) ⋯ + Finsupp.onFinset v.support (fun m => f m * v m) ⋯) a✝ -/ simp [mul_add]
  map_smul' t u := by ext; simp; /-> a✝ : Fin 3 → ℤ  ⊢ f a✝ * (t * u a✝) = t * (f a✝ * u a✝) -/ ring
@[simp] lemma mulC_apply (f : Z3 → ℂ) (u : Wave) (m : Z3) : mulC f u m = f m * u m := rfl
def mulR (f : Z3 → ℝ) : Wave →ₗ[ℂ] Wave := mulC fun m => f m
@[simp] lemma mulR_apply (f : Z3 → ℝ) (u : Wave) (m : Z3) : mulR f u m = f m * u m := rfl
def move (e : Z3 ≃ Z3) : Wave →ₗ[ℂ] Wave := Finsupp.lcomapDomain e e.injective
@[simp] lemma move_apply (e : Z3 ≃ Z3) (u : Wave) (m : Z3) : move e u m = u (e m) := rfl

lemma norm_congr {u v : Wave} (e : Z3 ≃ Z3) (h : ∀ m, ‖v m‖ = ‖u (e m)‖) : ‖v‖ = ‖u‖ := by
  rw [← sq_eq_sq₀ (norm_nonneg _) (norm_nonneg _), ← dot_self, ← dot_self]
  --> ⊢ dot v v = dot u u
  simp only [dot_wave, re_conj_mul, h]
  --> ⊢ ∑' (m : Fin 3 → ℤ), ‖u (e m)‖ ^ 2 = ∑' (m : Fin 3 → ℤ), ‖u m‖ ^ 2
  exact e.tsum_eq fun m => ‖u m‖ ^ 2

lemma symm_mulR (f : Z3 → ℝ) : Symm (mulR f) := fun u v => by
  --> ⊢ dot u ((mulR f) v) = dot v ((mulR f) u)
  simp only [dot_wave]; congr 1; ext m; simp; /-> m : Fin 3 → ℤ  ⊢ (u m).re * (f m * (v m).re) + (u m).im * (f m * (v m).im) = (v m).re * (f m * (u m).re) + (v m).im * (f m * (u m).im) -/ ring
lemma dot_mulR (f : Z3 → ℝ) (u : Wave) {s : Finset Z3} (hs : u.support ⊆ s) :
    dot u (mulR f u) = ∑ m ∈ s, f m * ‖u m‖ ^ 2 := by
  rw [dot_on _ _ hs]; congr 1; ext m; /-> m : Z3  ⊢ ((starRingEnd ℂ) (u m) * ((mulR f) u) m).re = f m * ‖u m‖ ^ 2 -/ rw [mulR_apply, mul_left_comm, Complex.re_ofReal_mul, re_conj_mul]

def pot (d : Z3) : ℂ := potential (reciprocal d)
def cube (r : ℤ) : Finset Z3 := Fintype.piFinset fun _ => Icc (-r) r
def shell (m : Z3) : ℤ := (m 1 + m 2 - m 0) ^ 2 + (m 0 + m 2 - m 1) ^ 2 + (m 0 + m 1 - m 2) ^ 2
lemma rec0 (m : Z3) : reciprocal m 0 = m 1 + m 2 - m 0 := by unfold reciprocal; /-> ⊢ m 0 + m 1 + m 2 - 2 * m 0 = m 1 + m 2 - m 0 -/ ring
lemma rec1 (m : Z3) : reciprocal m 1 = m 0 + m 2 - m 1 := by unfold reciprocal; ring
lemma rec2 (m : Z3) : reciprocal m 2 = m 0 + m 1 - m 2 := by unfold reciprocal; ring
lemma shell_eq (m : Z3) : ∑ i, reciprocal m i ^ 2 = shell m := by
  rw [Fin.sum_univ_three, rec0, rec1, rec2, shell]
lemma all3 {p : Fin 3 → Prop} : (∀ i, p i) ↔ p 0 ∧ p 1 ∧ p 2 :=
  ⟨fun h => ⟨h _, h _, h _⟩, fun h i => by fin_cases i; exacts [h.1, h.2.1, h.2.2]⟩
lemma ext3 {m n : Z3} : m = n ↔ m 0 = n 0 ∧ m 1 = n 1 ∧ m 2 = n 2 := funext_iff.trans all3
lemma mem_cube {r : ℤ} {m : Z3} : m ∈ cube r ↔ ∀ i, -r ≤ m i ∧ m i ≤ r := by simp only [cube, Fintype.mem_piFinset, mem_Icc]
lemma shell_cube {r : ℤ} (hr : 0 ≤ r) {m : Z3} (h : shell m < 2 * (r + 1) ^ 2) : m ∈ cube r := by
  have : ∀ i, m i ^ 2 < (r + 1) ^ 2 := by
    unfold shell at h
    --> h : (m 1 + m 2 - m 0) ^ 2 + (m 0 + m 2 - m 1) ^ 2 + (m 0 + m 1 - m 2) ^ 2 < 2 * (r + 1) ^ 2
    refine all3.2 ⟨?_, ?_, ?_⟩
    --> ⊢ m 0 ^ 2 < (r + 1) ^ 2
    · linarith [sq_nonneg (m 1 + m 2 - m 0), sq_nonneg (m 1 - m 2)]
    --> ⊢ m 1 ^ 2 < (r + 1) ^ 2
    · linarith [sq_nonneg (m 0 + m 2 - m 1), sq_nonneg (m 0 - m 2)]
    --> ⊢ m 2 ^ 2 < (r + 1) ^ 2
    · linarith [sq_nonneg (m 0 + m 1 - m 2), sq_nonneg (m 0 - m 1)]
  refine mem_cube.2 fun i => ?_
  --> i : Fin 3  ⊢ -r ≤ m i ∧ m i ≤ r
  have := abs_lt_of_sq_lt_sq' (this i) (by omega); /-> this : -(r + 1) < m i ∧ m i < r + 1 -/ omega

def formV (s : ℤ) : ℝ := if s = 3 then v3 else if s = 8 then v8 else if s = 11 then v11 else 0
def formW (s : ℤ) : ℝ := if s = 3 then w3 else if s = 4 then w4 else if s = 11 then w11 else 0
def angle (n : ℤ) : ℝ := Real.pi * n / 4
lemma pot_eq (d : Z3) : pot d = ⟨formV (shell d) * Real.cos (angle (d 0 + d 1 + d 2)),
    formW (shell d) * Real.sin (angle (d 0 + d 1 + d 2))⟩ := by
  have : (reciprocal d 0 + reciprocal d 1 + reciprocal d 2 : ℝ) = (d 0 + d 1 + d 2 : ℤ) := by
    rw [rec0, rec1, rec2]; push_cast; /-> ⊢ ↑(d 1) + ↑(d 2) - ↑(d 0) + (↑(d 0) + ↑(d 2) - ↑(d 1)) + (↑(d 0) + ↑(d 1) - ↑(d 2)) = ↑(d 0) + ↑(d 1) + ↑(d 2) -/ ring
  simp only [pot, potential, shell_eq, this, formV, formW, angle]
lemma pot_far {d : Z3} (h : 11 < shell d) : pot d = 0 := by
  simp [pot_eq, formV, formW, show shell d ≠ 3 by omega, show shell d ≠ 4 by omega, show shell d ≠ 8 by omega,
    h.ne', Complex.ext_iff]
lemma pot_out {d : Z3} (h : d ∉ cube 2) : pot d = 0 :=
  pot_far (by by_contra h2; /-> h2 : ¬11 < shell d  ⊢ False -/ exact h (shell_cube (by norm_num) (by omega)))
lemma pot_swap (m n : Z3) : pot (n - m) = conj (pot (m - n)) := by
  have h1 : shell (n - m) = shell (m - n) := by simp only [shell, Pi.sub_apply]; /-> ⊢ (n 1 - m 1 + (n 2 - m 2) - (n 0 - m 0)) ^ 2 + (n 0 - m 0 + (n 2 - m 2) - (n 1 - m 1)) ^ 2 + (n 0 - m 0 + (n 1 - m 1) - (n 2 - m 2)) ^ 2 = (m 1 - n 1 + (m 2 - n 2) - (m 0 - n 0)) ^ 2 + (m 0 - n 0 + (m 2 - n 2) - (m 1 - n 1)) ^ 2 + (m 0 - n 0 + (m 1 - n 1) - (m 2 - n 2)) ^ 2 -/ ring
  have h2 : angle ((n - m) 0 + (n - m) 1 + (n - m) 2) = -angle ((m - n) 0 + (m - n) 1 + (m - n) 2) := by
    simp only [angle, Pi.sub_apply]; push_cast; /-> ⊢ Real.pi * (↑(n 0) - ↑(m 0) + (↑(n 1) - ↑(m 1)) + (↑(n 2) - ↑(m 2))) / 4 = -(Real.pi * (↑(m 0) - ↑(n 0) + (↑(m 1) - ↑(n 1)) + (↑(m 2) - ↑(n 2))) / 4) -/ ring
  rw [pot_eq, pot_eq, h1, h2]; /-> ⊢ { re := formV (shell (m - n)) * Real.cos (-angle ((m - n) 0 + (m - n) 1 + (m - n) 2)), im := formW (shell (m - n)) * Real.sin (-angle ((m - n) 0 + (m - n) 1 + (m - n) 2)) } = (starRingEnd ℂ) { re := formV (shell (m - n)) * Real.cos (angle ((m - n) 0 + (m - n) 1 + (m - n) 2)), im := formW (shell (m - n)) * Real.sin (angle ((m - n) 0 + (m - n) 1 + (m - n) 2)) } -/ simp [Complex.ext_iff]

def Vop : Wave →ₗ[ℂ] Wave := ∑ d ∈ cube 2, pot d • move (Equiv.subRight d)
def total : ℝ := ∑ d ∈ cube 2, ‖pot d‖
lemma total_nonneg : 0 ≤ total := sum_nonneg fun _ _ => norm_nonneg _
lemma Vop_apply (u : Wave) (m : Z3) : Vop u m = ∑ d ∈ cube 2, pot d * u (m - d) := by
  simp [Vop, Finsupp.finsetSum_apply]
lemma Vop_tsum (u : Wave) (m : Z3) : Vop u m = ∑' n, pot (m - n) * u n := by
  rw [Vop_apply, ← (Equiv.subLeft m).tsum_eq, tsum_eq_sum (s := cube 2)]
  --> ⊢ ∑ d ∈ cube 2, pot d * u (m - d) = ∑ b ∈ cube 2, pot (m - (Equiv.subLeft m) b) * u ((Equiv.subLeft m) b)
  · simp
  --> ⊢ ∀ b ∉ cube 2, pot (m - (Equiv.subLeft m) b) * u ((Equiv.subLeft m) b) = 0
  · intro d hd; /-> d : Z3;  hd : d ∉ cube 2  ⊢ pot (m - (Equiv.subLeft m) d) * u ((Equiv.subLeft m) d) = 0 -/ simp [pot_out hd]
lemma norm_Vop (u : Wave) : ‖Vop u‖ ≤ total * ‖u‖ := by
  rw [Vop, LinearMap.sum_apply, total, sum_mul]
  --> ⊢ ‖∑ d ∈ cube 2, (pot d • move (Equiv.subRight d)) u‖ ≤ ∑ i ∈ cube 2, ‖pot i‖ * ‖u‖
  refine norm_sum_le_of_le _ fun d _ => ?_
  --> d : Z3;  x✝ : d ∈ cube 2  ⊢ ‖(pot d • move (Equiv.subRight d)) u‖ ≤ ‖pot d‖ * ‖u‖
  rw [LinearMap.smul_apply, norm_smul, norm_congr (u := u) (v := move _ u) (Equiv.subRight d) fun _ => rfl]
lemma dot_Vop_tsum (u v : Wave) : dot u (Vop v) = ∑' m, ∑' n, (conj (u m) * pot (m - n) * v n).re := by
  rw [dot_wave]; congr 1; ext m
  --> m : Fin 3 → ℤ
  --> ⊢ ((starRingEnd ℂ) (u m) * (Vop v) m).re = ∑' (n : Z3), ((starRingEnd ℂ) (u m) * pot (m - n) * v n).re
  rw [Vop_tsum, ← tsum_mul_left, Complex.re_tsum (summ v (by simp +contextual))]; /-> ⊢ ∑' (a : Z3), ((starRingEnd ℂ) (u m) * (pot (m - a) * v a)).re = … -/ simp only [mul_assoc]
lemma dot_Vop (u v : Wave) {s t : Finset Z3} (hs : u.support ⊆ s) (ht : v.support ⊆ t) :
    dot u (Vop v) = ∑ m ∈ s, ∑ n ∈ t, (conj (u m) * pot (m - n) * v n).re := by
  rw [dot_Vop_tsum, tsum_wave u hs (by simp +contextual)]
  --> ⊢ ∑ m ∈ s, ∑' (n : Z3), … = ∑ m ∈ s, ∑ n ∈ t, ((starRingEnd ℂ) (u m) * pot (m - n) * v n).re
  exact sum_congr rfl fun m _ => tsum_wave v ht (by simp +contextual)

/-- The Hamiltonian whose kinetic energies are `f`. -/
def Ham (f : Z3 → ℝ) : Wave →ₗ[ℂ] Wave := mulR f + Vop
lemma Ham_apply (f : Z3 → ℝ) (u : Wave) (m : Z3) : Ham f u m = f m * u m + Vop u m := rfl
lemma dot_Ham (f : Z3 → ℝ) (u v : Wave) : dot u (Ham f v) = dot u (mulR f v) + dot u (Vop v) := dot_add _ _ _
lemma sh_Ham (f : Z3 → ℝ) (a : ℝ) : sh (Ham f) a = Ham fun m => f m - a := by
  refine LinearMap.ext fun u => Finsupp.ext fun m => ?_
  --> u : Wave;  m : Fin 3 → ℤ  ⊢ ((sh (Ham f) a) u) m = ((Ham fun m => f m - a) u) m
  rw [sh_apply, Finsupp.sub_apply, Finsupp.smul_apply, Ham_apply, Ham_apply, smul_eq_mul]; push_cast; /-> ⊢ ↑(f m) * u m + (Vop u) m - ↑a * u m = (↑(f m) - ↑a) * u m + (Vop u) m -/ ring

lemma symm_Ham (f : Z3 → ℝ) : Symm (Ham f) := fun u v => by
  --> ⊢ dot u ((Ham f) v) = dot v ((Ham f) u)
  rw [dot_Ham, dot_Ham, symm_mulR f u v, dot_Vop _ _ subset_rfl subset_rfl, dot_Vop _ _ subset_rfl subset_rfl, sum_comm]
  --> ⊢ dot v ((mulR f) u) + ∑ y ∈ v.support, ∑ x ∈ u.support, ((starRingEnd ℂ) (u x) * pot (x - y) * v y).re = dot v ((mulR f) u) + ∑ m ∈ v.support, ∑ n ∈ u.support, ((starRingEnd ℂ) (v m) * pot (m - n) * u n).re
  congr 1
  --> ⊢ ∑ y ∈ v.support, ∑ x ∈ u.support, ((starRingEnd ℂ) (u x) * pot (x - y) * v y).re = ∑ m ∈ v.support, ∑ n ∈ u.support, ((starRingEnd ℂ) (v m) * pot (m - n) * u n).re
  refine sum_congr rfl fun m _ => sum_congr rfl fun n _ => ?_
  --> m : Z3;  x✝¹ : m ∈ v.support;  n : Z3;  x✝ : n ∈ u.support
  --> ⊢ ((starRingEnd ℂ) (u n) * pot (n - m) * v m).re = ((starRingEnd ℂ) (v m) * pot (m - n) * u n).re
  rw [pot_swap m n]; simp; /-> ⊢ ((u n).re * (pot (m - n)).re - (u n).im * (pot (m - n)).im) * (v m).re - (-((u n).re * (pot (m - n)).im) + -((u n).im * (pot (m - n)).re)) * (v m).im = ((v m).re * (pot (m - n)).re + (v m).im * (pot (m - n)).im) * (u n).re - ((v m).re * (pot (m - n)).im + -((v m).im * (pot (m - n)).re)) * (u n).im -/ ring

lemma band_eq (k : Space) : band 5 k = ev (Ham (kinetic k)) := by
  have (c : Wave) : energy k c = dot c (Ham (kinetic k) c) := by
    rw [dot_Ham, dot_mulR _ _ subset_rfl, dot_Vop _ _ subset_rfl subset_rfl, energy, sum_add_distrib]; /-> ⊢ ∑ x ∈ c.support, kinetic k x * ‖c x‖ ^ 2 + ∑ x ∈ c.support, ∑ n ∈ c.support, (star (c x) * potential (reciprocal (x - n)) * c n).re = ∑ m ∈ c.support, kinetic k m * ‖c m‖ ^ 2 + ∑ m ∈ c.support, ∑ n ∈ c.support, ((starRingEnd ℂ) (c m) * pot (m - n) * c n).re -/ rfl
  simp only [band, ev, Low, this, norm_on _ subset_rfl]

lemma Ham_lower {f : Z3 → ℝ} (u : Wave) : ∑ m ∈ u.support, f m * ‖u m‖ ^ 2 ≤ dot u (Ham f u) + total * ‖u‖ ^ 2 := by
  rw [dot_Ham, dot_mulR _ _ subset_rfl]; /-> ⊢ ∑ m ∈ u.support, f m * ‖u m‖ ^ 2 ≤ ∑ m ∈ u.support, f m * ‖u m‖ ^ 2 + dot u (Vop u) + total * ‖u‖ ^ 2 -/ linarith [(dot_bound (le_refl ‖u‖) (norm_Vop u)).1]

lemma ev_shift {f : Z3 → ℝ} (hf : ∀ m, 0 ≤ f m) (a : ℝ) : ev (Ham fun m => f m - a) = ev (Ham f) - a := by
  have h : IsGLB {E | Low (Ham f) 5 E} (ev (Ham f)) := by
    refine isGLB_csInf ?_ ⟨-total, ?_⟩
    --> ⊢ {E | Low (Ham f) 5 E}.Nonempty
    · obtain ⟨S, hS⟩ : ∃ S : Submodule ℂ Wave, Module.finrank ℂ S = 5 :=
        ⟨_, finrank_span_eq_card ((Finsupp.linearIndependent_single_one ℂ Z3).comp (fun (i : Fin 5) _ => (i.1 : ℤ))
          fun i j h => Fin.ext (by simpa using congrFun h 0))⟩
      have : FiniteDimensional ℂ S := Module.finite_of_finrank_pos (by omega)
      obtain ⟨D, -, hD⟩ := (LinearMap.toContinuousLinearMap (Ham f ∘ₗ S.subtype)).bound
      --> D : ℝ;  hD : ∀ (x : ↥S), ‖(LinearMap.toContinuousLinearMap (Ham f ∘ₗ S.subtype)) x‖ ≤ D * ‖x‖
      exact ⟨D, S, hS, fun c hc => by
        --> c : Wave;  hc : c ∈ S  ⊢ dot c ((Ham f) c) ≤ D * ‖c‖ ^ 2
        linarith [(dot_bound (le_refl ‖c‖) (show ‖Ham f c‖ ≤ D * ‖c‖ from hD ⟨c, hc⟩)).2]⟩
    --> ⊢ -total ∈ lowerBounds {E | Low (Ham f) 5 E}
    · rintro E ⟨S, hS, h⟩
      --> E : ℝ;  S : Submodule ℂ Wave;  hS : Module.finrank ℂ ↥S = 5
      --> h : ∀ c ∈ S, dot c ((Ham f) c) ≤ E * ‖c‖ ^ 2  ⊢ -total ≤ E
      obtain ⟨c, hc, c0⟩ := (Submodule.ne_bot_iff S).1 (by rintro rfl; /-> hS : Module.finrank ℂ ↥⊥ = 5;  h : ∀ c ∈ ⊥, dot c ((Ham f) c) ≤ E * ‖c‖ ^ 2  ⊢ False -/ simp at hS)
      --> c : Wave;  hc : c ∈ S;  c0 : c ≠ 0
      refine le_of_mul_le_mul_right ?_ (show 0 < ‖c‖ ^ 2 by positivity)
      --> ⊢ -total * ‖c‖ ^ 2 ≤ E * ‖c‖ ^ 2
      linarith [h c hc, Ham_lower (f := f) c,
        sum_nonneg (s := c.support) fun m _ => mul_nonneg (hf m) (sq_nonneg ‖c m‖)]
  have h2 := glb_sh h a
  --> h2 : IsGLB {E | Low (sh (Ham f) a) 5 E} (ev (Ham f) - a)
  rw [← sh_Ham]; /-> ⊢ ev (sh (Ham f) a) = ev (Ham f) - a -/ exact h2.csInf_eq h2.nonempty

lemma solvable {f : Z3 → ℝ} (hf : ∀ m, 0 ≤ f m) (a : ℝ) :
    ∃ C, 0 < C ∧ ∀ r, ∃ s, ‖sh (Ham f) a s - r‖ ≤ C * ‖s‖ ∧ ‖s‖ ^ 2 ≤ dot s r := by
  refine ⟨total + |a + 1| + 1, by have := total_nonneg; positivity, fun r => ?_⟩
  --> r : Wave  ⊢ ∃ s, ‖(sh (Ham f) a) s - r‖ ≤ (total + |a + 1| + 1) * ‖s‖ ∧ ‖s‖ ^ 2 ≤ dot s r
  obtain ⟨s, rfl⟩ : ∃ s, r = mulR (fun m => f m + 1) s := ⟨mulR (fun m => (f m + 1)⁻¹) r, by
    --> ⊢ r = (mulR fun m => f m + 1) ((mulR fun m => (f m + 1)⁻¹) r)
    ext m
    --> m : Fin 3 → ℤ  ⊢ r m = ((mulR fun m => f m + 1) ((mulR fun m => (f m + 1)⁻¹) r)) m
    rw [mulR_apply, mulR_apply, ← mul_assoc, ← Complex.ofReal_mul, mul_inv_cancel₀ (by linarith [hf m])]; /-> ⊢ r m = ↑1 * r m -/ simp⟩
  --> ⊢ ∃ s_1, ‖(sh (Ham f) a) s_1 - (mulR fun m => f m + 1) s‖ ≤ (total + |a + 1| + 1) * ‖s_1‖ ∧ ‖s_1‖ ^ 2 ≤ dot s_1 ((mulR fun m => f m + 1) s)
  refine ⟨s, ?_, ?_⟩
  --> ⊢ ‖(sh (Ham f) a) s - (mulR fun m => f m + 1) s‖ ≤ (total + |a + 1| + 1) * ‖s‖
  · rw [show sh (Ham f) a s - mulR (fun m => f m + 1) s = Vop s - ((a + 1 : ℝ) : ℂ) • s by
      ext m; simp [sh_Ham, Ham_apply]; /-> m : Fin 3 → ℤ  ⊢ (↑(f m) - ↑a) * s m + (Vop s) m - (↑(f m) + 1) * s m = (Vop s) m - (↑a + 1) * s m -/ ring]
    --> ⊢ ‖Vop s - ↑(a + 1) • s‖ ≤ (total + |a + 1| + 1) * ‖s‖
    exact (norm_sub_le_of_le (norm_Vop s) (norm_rsmul _ _).le).trans (by linarith [norm_nonneg s])
  --> ⊢ ‖s‖ ^ 2 ≤ dot s ((mulR fun m => f m + 1) s)
  · rw [dot_mulR _ _ subset_rfl, norm_on _ subset_rfl]
    --> ⊢ ∑ m ∈ s.support, ‖s m‖ ^ 2 ≤ ∑ m ∈ s.support, (f m + 1) * ‖s m‖ ^ 2
    exact sum_le_sum fun m _ => le_mul_of_one_le_left (sq_nonneg _) (by linarith [hf m])

lemma low_symmetry (σ : Z3 → Z3) (hσ : σ.Bijective) (χ : Z3 → ℝ) (h1 : ∀ m, |χ m| = 1)
    (h2 : ∀ m n, pot (σ m - σ n) = (χ m * χ n : ℝ) * pot (m - n)) {f f' : Z3 → ℝ} (hf : ∀ m, f' m = f (σ m))
    {E : ℝ} (h : Low (Ham f) 5 E) : Low (Ham f') 5 E := by
  obtain ⟨e, rfl⟩ : ∃ e : Z3 ≃ Z3, σ = e := ⟨Equiv.ofBijective σ hσ, rfl⟩
  obtain ⟨U, hU⟩ : ∃ U : Wave →ₗ[ℂ] Wave, ∀ u m, U u m = χ m * u (e m) := ⟨mulR χ ∘ₗ move e, fun _ _ => rfl⟩
  have hn (u) : ‖U u‖ = ‖u‖ := norm_congr e fun m => by simp [hU, h1]
  have h3 (m) : (χ m : ℂ) ^ 2 = 1 := by norm_cast; /-> ⊢ χ m ^ 2 = 1 -/ rw [← sq_abs, h1, one_pow]
  have hi : Function.Injective U := AddMonoidHomClass.isometry_of_norm U hn |>.injective
  obtain ⟨S, hS, hq⟩ := h
  --> S : Submodule ℂ Wave;  hS : Module.finrank ℂ ↥S = 5;  hq : ∀ c ∈ S, dot c ((Ham f) c) ≤ E * ‖c‖ ^ 2
  refine ⟨S.map U, (Submodule.equivMapOfInjective U hi S).finrank_eq.symm.trans hS, ?_⟩
  --> ⊢ ∀ c ∈ Submodule.map U S, dot c ((Ham f') c) ≤ E * ‖c‖ ^ 2
  rintro _ ⟨c, hc, rfl⟩
  --> c : Wave;  hc : c ∈ ↑S  ⊢ dot (U c) ((Ham f') (U c)) ≤ E * ‖U c‖ ^ 2
  rw [hn]; refine le_of_eq_of_le ?_ (hq c hc)
  --> ⊢ dot (U c) ((Ham f') (U c)) = dot c ((Ham f) c)
  rw [dot_Ham, dot_Ham, dot_Vop_tsum, dot_Vop_tsum, dot_wave, dot_wave]
  --> ⊢ ∑' (m : Fin 3 → ℤ), ((starRingEnd ℂ) ((U c) m) * ((mulR f') (U c)) m).re + ∑' (m : Fin 3 → ℤ) (n : Z3), ((starRingEnd ℂ) ((U c) m) * pot (m - n) * (U c) n).re = ∑' (m : Fin 3 → ℤ), ((starRingEnd ℂ) (c m) * ((mulR f) c) m).re + ∑' (m : Fin 3 → ℤ) (n : Z3), ((starRingEnd ℂ) (c m) * pot (m - n) * c n).re
  congr 1 <;> refine Eq.trans (tsum_congr fun m => ?_) (e.tsum_eq _)
  --> m : Fin 3 → ℤ
  --> ⊢ ((starRingEnd ℂ) ((U c) m) * ((mulR f') (U c)) m).re = ((starRingEnd ℂ) (c (e m)) * ((mulR f) c) (e m)).re
  · congr 1; simp only [mulR_apply, hU, hf, map_mul, Complex.conj_ofReal]
    --> ⊢ ↑(χ m) * (starRingEnd ℂ) (c (e m)) * (↑(f (e m)) * (↑(χ m) * c (e m))) = (starRingEnd ℂ) (c (e m)) * (↑(f (e m)) * c (e m))
    linear_combination (conj (c (e m)) * (f (e m) * c (e m))) * h3 m
  --> m : Fin 3 → ℤ  ⊢ ∑' (n : Z3), … = ∑' (n : Z3), ((starRingEnd ℂ) (c (e m)) * pot (e m - n) * c n).re
  · refine Eq.trans (tsum_congr fun n => ?_) (e.tsum_eq _)
    --> n : Z3  ⊢ … = ((starRingEnd ℂ) (c (e m)) * pot (e m - e n) * c (e n)).re
    congr 1; simp only [hU, h2, map_mul, Complex.conj_ofReal]; push_cast; /-> ⊢ ↑(χ m) * (starRingEnd ℂ) (c (e m)) * pot (m - n) * (↑(χ n) * c (e n)) = (starRingEnd ℂ) (c (e m)) * (↑(χ m) * ↑(χ n) * pot (m - n)) * c (e n) -/ ring

def unit : ℝ := 2 * Real.pi ^ 2 / side ^ 2
lemma unit_nonneg : 0 ≤ unit := by unfold unit; /-> ⊢ 0 ≤ 2 * Real.pi ^ 2 / side ^ 2 -/ positivity
def kin (m : Z3) : ℝ := unit * shell m
lemma kin_nonneg (m : Z3) : 0 ≤ kin m := mul_nonneg unit_nonneg (by unfold shell; /-> ⊢ 0 ≤ ↑((m 1 + m 2 - m 0) ^ 2 + (m 0 + m 2 - m 1) ^ 2 + (m 0 + m 1 - m 2) ^ 2) -/ positivity)
def Mom (c : ℝ) (i : Fin 3) : Wave →ₗ[ℂ] Wave := mulR fun m => c * reciprocal m i
def kinAt (c x y z : ℝ) (m : Z3) : ℝ :=
  kin m + c * (x * reciprocal m 0 + y * reciprocal m 1 + z * reciprocal m 2)

lemma Ham_comb (c x y z : ℝ) : Ham kin + comb (Mom c) x y z = Ham (kinAt c x y z) := by
  refine LinearMap.ext fun u => Finsupp.ext fun m => ?_
  --> u : Wave;  m : Fin 3 → ℤ  ⊢ ((Ham kin + comb (Mom c) x y z) u) m = ((Ham (kinAt c x y z)) u) m
  simp [comb, Ham_apply, Mom, kinAt]; /-> ⊢ ↑(kin m) * u m + (Vop u) m + (↑x * (↑c * ↑(reciprocal m 0) * u m) + ↑y * (↑c * ↑(reciprocal m 1) * u m) + ↑z * (↑c * ↑(reciprocal m 2) * u m)) = (↑(kin m) + ↑c * (↑x * ↑(reciprocal m 0) + ↑y * ↑(reciprocal m 1) + ↑z * ↑(reciprocal m 2))) * u m + (Vop u) m -/ ring

lemma ev_cycle (c x y z : ℝ) : ev (Ham kin + comb (Mom c) y z x) = ev (Ham kin + comb (Mom c) x y z) := by
  have k {x y z E} : Low (Ham (kinAt c x y z)) 5 E → Low (Ham (kinAt c y z x)) 5 E := by
    refine low_symmetry (fun m => ![m 2, m 0, m 1]) (Function.bijective_iff_has_inverse.2
      ⟨fun m => ![m 1, m 2, m 0], fun m => by simp [ext3], fun m => by simp [ext3]⟩) (fun _ => 1) (by simp)
      (fun m n => ?_) fun m => ?_
    --> m n : Z3  ⊢ pot (![m 2, m 0, m 1] - ![n 2, n 0, n 1]) = ↑(1 * 1) * pot (m - n)
    · rw [mul_one, Complex.ofReal_one, one_mul, pot_eq, pot_eq]
      congr 3 <;> simp [shell] <;> ring_nf
    --> m : Z3  ⊢ kinAt c y z x m = kinAt c x y z ![m 2, m 0, m 1]
    · simp only [kinAt, kin, shell, rec0, rec1, rec2, Matrix.cons_val]; push_cast; ring
  rw [Ham_comb, Ham_comb]
  --> ⊢ ev (Ham (kinAt c y z x)) = ev (Ham (kinAt c x y z))
  exact congrArg sInf (Set.ext fun E => ⟨fun h => k (k h), k⟩)

lemma ev_flip (c x y z : ℝ) : ev (Ham kin + comb (Mom c) x (-y) (-z)) = ev (Ham kin + comb (Mom c) x y z) := by
  have k {x y z E} : Low (Ham (kinAt c x y z)) 5 E → Low (Ham (kinAt c x (-y) (-z))) 5 E := by
    refine low_symmetry (fun m => ![-m 0, m 2 - m 0, m 1 - m 0])
      (Function.Involutive.bijective fun m => by simp [ext3]) (fun m => (-1) ^ m 0) (by simp)
      (fun m n => ?_) fun m => ?_
    --> m n : Z3
    --> ⊢ pot (![-m 0, m 2 - m 0, m 1 - m 0] - ![-n 0, n 2 - n 0, n 1 - n 0]) = ↑((-1) ^ m 0 * (-1) ^ n 0) * pot (m - n)
    · generalize hd : ![-m 0, m 2 - m 0, m 1 - m 0] - ![-n 0, n 2 - n 0, n 1 - n 0] = d
      --> d : Fin (Nat.succ 0).succ.succ → ℤ
      --> hd : ![-m 0, m 2 - m 0, m 1 - m 0] - ![-n 0, n 2 - n 0, n 1 - n 0] = d
      --> ⊢ pot d = ↑((-1) ^ m 0 * (-1) ^ n 0) * pot (m - n)
      have h1 : shell d = shell (m - n) := by subst hd; simp [shell]; /-> ⊢ (m 2 - m 0 - (n 2 - n 0) + (m 1 - m 0 - (n 1 - n 0)) - (-m 0 + n 0)) ^ 2 + (-m 0 + n 0 + (m 1 - m 0 - (n 1 - n 0)) - (m 2 - m 0 - (n 2 - n 0))) ^ 2 + (-m 0 + n 0 + (m 2 - m 0 - (n 2 - n 0)) - (m 1 - m 0 - (n 1 - n 0))) ^ 2 = (m 1 - n 1 + (m 2 - n 2) - (m 0 - n 0)) ^ 2 + (m 0 - n 0 + (m 2 - n 2) - (m 1 - n 1)) ^ 2 + (m 0 - n 0 + (m 1 - n 1) - (m 2 - n 2)) ^ 2 -/ ring
      have h2 : angle (d 0 + d 1 + d 2) = angle ((m - n) 0 + (m - n) 1 + (m - n) 2) + n 0 * Real.pi - m 0 * Real.pi := by
        subst hd; simp [angle]; /-> h1 : shell (![-m 0, m 2 - m 0, m 1 - m 0] - ![-n 0, n 2 - n 0, n 1 - n 0]) = shell (m - n)  ⊢ Real.pi * (-↑(m 0) + ↑(n 0) + (↑(m 2) - ↑(m 0) - (↑(n 2) - ↑(n 0))) + (↑(m 1) - ↑(m 0) - (↑(n 1) - ↑(n 0)))) / 4 = Real.pi * (↑(m 0) - ↑(n 0) + (↑(m 1) - ↑(n 1)) + (↑(m 2) - ↑(n 2))) / 4 + ↑(n 0) * Real.pi - ↑(m 0) * Real.pi -/ ring
      rw [pot_eq, pot_eq, h1, h2, Real.cos_sub_int_mul_pi, Real.cos_add_int_mul_pi, Real.sin_sub_int_mul_pi,
        Real.sin_add_int_mul_pi, Complex.ofReal_mul']
      congr 1 <;> dsimp only <;> ring
    --> m : Z3  ⊢ kinAt c x (-y) (-z) m = kinAt c x y z ![-m 0, m 2 - m 0, m 1 - m 0]
    · simp only [kinAt, kin, shell, rec0, rec1, rec2, Matrix.cons_val]; push_cast; ring
  rw [Ham_comb, Ham_comb]
  --> ⊢ ev (Ham (kinAt c x (-y) (-z))) = ev (Ham (kinAt c x y z))
  exact congrArg sInf (Set.ext fun E => ⟨fun h => by simpa using k h, k⟩)

lemma Mom_bound {c p E : ℝ} (h1 : c ^ 2 ≤ p ^ 2 * unit) (h2 : total + E ≤ 3) (i : Fin 3) (u : Wave) :
    ‖Mom c i u‖ ^ 2 ≤ p ^ 2 * (dot u (sh (Ham kin) E u) + 3 * ‖u‖ ^ 2) := by
  refine le_trans ?_ (mul_le_mul_of_nonneg_left ((Ham_lower (f := kin) u).trans ?_) (sq_nonneg p))
  --> ⊢ ‖(Mom c i) u‖ ^ 2 ≤ p ^ 2 * ∑ m ∈ u.support, kin m * ‖u m‖ ^ 2
  · rw [norm_on _ (s := u.support) (fun m => by simp [Mom]), mul_sum]
    --> ⊢ ∑ m ∈ u.support, ‖((Mom c i) u) m‖ ^ 2 ≤ ∑ i ∈ u.support, p ^ 2 * (kin i * ‖u i‖ ^ 2)
    refine sum_le_sum fun m _ => ?_
    --> m : Z3;  x✝ : m ∈ u.support  ⊢ ‖((Mom c i) u) m‖ ^ 2 ≤ p ^ 2 * (kin m * ‖u m‖ ^ 2)
    have : (reciprocal m i : ℝ) ^ 2 ≤ shell m := by
      norm_cast; rw [← shell_eq]; /-> ⊢ reciprocal m i ^ 2 ≤ ∑ i, reciprocal m i ^ 2 -/ exact single_le_sum (fun i _ => sq_nonneg (reciprocal m i)) (mem_univ i)
    rw [Mom, mulR_apply, norm_mul, mul_pow, Complex.norm_real, Real.norm_eq_abs, sq_abs, mul_pow, kin, ← mul_assoc,
      ← mul_assoc]
    --> ⊢ c ^ 2 * ↑(reciprocal m i) ^ 2 * ‖u m‖ ^ 2 ≤ p ^ 2 * unit * ↑(shell m) * ‖u m‖ ^ 2
    have := unit_nonneg
    --> this : 0 ≤ unit
    gcongr ?_ * ?_ * _
  --> ⊢ dot u ((Ham kin) u) + total * ‖u‖ ^ 2 ≤ dot u ((sh (Ham kin) E) u) + 3 * ‖u‖ ^ 2
  · rw [dot_sh, dot_self]; /-> ⊢ dot u ((Ham kin) u) + total * ‖u‖ ^ 2 ≤ dot u ((Ham kin) u) - E * ‖u‖ ^ 2 + 3 * ‖u‖ ^ 2 -/ nlinarith [sq_nonneg ‖u‖]

lemma band_comb {c s : ℝ} (h : c * s = 2 * Real.pi / side) (k : Space) :
    band 5 k = ev (Ham kin + comb (Mom c) (s * k 0) (s * k 1) (s * k 2)) + ‖k‖ ^ 2 / 2 := by
  have : kinAt c (s * k 0) (s * k 1) (s * k 2) = fun m => kinetic k m - ‖k‖ ^ 2 / 2 := by
    ext m
    --> m : Z3  ⊢ kinAt c (s * k.ofLp 0) (s * k.ofLp 1) (s * k.ofLp 2) m = kinetic k m - ‖k‖ ^ 2 / 2
    have hu : unit = (2 * Real.pi / side) ^ 2 / 2 := by unfold unit; /-> ⊢ 2 * Real.pi ^ 2 / side ^ 2 = (2 * Real.pi / side) ^ 2 / 2 -/ ring
    simp only [kinAt, kin, kinetic, ← shell_eq, EuclideanSpace.real_norm_sq_eq, Fin.sum_univ_three, hu, ← h]
    --> ⊢ (c * s) ^ 2 / 2 * ↑(reciprocal m 0 ^ 2 + reciprocal m 1 ^ 2 + reciprocal m 2 ^ 2) + c * (s * k.ofLp 0 * ↑(reciprocal m 0) + s * k.ofLp 1 * ↑(reciprocal m 1) + s * k.ofLp 2 * ↑(reciprocal m 2)) = (k.ofLp 0 + c * s * ↑(reciprocal m 0)) ^ 2 / 2 + (k.ofLp 1 + c * s * ↑(reciprocal m 1)) ^ 2 / 2 + (k.ofLp 2 + c * s * ↑(reciprocal m 2)) ^ 2 / 2 - (k.ofLp 0 ^ 2 + k.ofLp 1 ^ 2 + k.ofLp 2 ^ 2) / 2
    push_cast; /-> ⊢ (c * s) ^ 2 / 2 * (↑(reciprocal m 0) ^ 2 + ↑(reciprocal m 1) ^ 2 + ↑(reciprocal m 2) ^ 2) + … = … -/ ring
  rw [Ham_comb, this, ev_shift (fun m => by unfold kinetic; positivity), band_eq]; /-> ⊢ ev (Ham (kinetic k)) = ev (Ham (kinetic k)) - ‖k‖ ^ 2 / 2 + ‖k‖ ^ 2 / 2 -/ ring

open Topology Filter in
lemma claims {c s m err lo hi : ℝ} (h : c * s = 2 * Real.pi / side) (s0 : 0 < s)
    (hc : ∀ᶠ t in 𝓝[>] 0, ∀ x y z, x ^ 2 + y ^ 2 + z ^ 2 = 1 →
      |ev (Ham kin + comb (Mom c) (t * x) (t * y) (t * z)) - ev (Ham kin) - m * t ^ 2| ≤ err * t ^ 2)
    (lo0 : 0 ≤ lo) (hi0 : 0 ≤ hi) (hlo : lo * (1 + 2 * s ^ 2 * (m + err)) ≤ 1)
    (hhi : 1 < hi * (1 + 2 * s ^ 2 * (m - err))) : Claim lo ∧ ¬Claim hi := by
  have b0 : band 5 0 = ev (Ham kin) := by rw [band_comb h]; /-> ⊢ ev (Ham kin + comb (Mom c) (s * WithLp.ofLp 0 0) (s * WithLp.ofLp 0 1) (s * WithLp.ofLp 0 2)) + ‖0‖ ^ 2 / 2 = ev (Ham kin) -/ simp [comb]
  have ht : Tendsto (fun k : Space => s * ‖k‖) (𝓝[≠] 0) (𝓝[>] 0) := by
    simpa using TendstoNhdsWithinIoi.const_mul s0 (tendsto_norm_nhdsNE_zero (E := Space))
  have key : ∀ᶠ k : Space in 𝓝[≠] 0, lo * (band 5 k - band 5 0) ≤ ‖k‖ ^ 2 / 2 ∧
      ‖k‖ ^ 2 / 2 < hi * (band 5 k - band 5 0) := by
    filter_upwards [ht.eventually hc, self_mem_nhdsWithin] with k hk k0
    --> k : Space
    --> hk : ∀ (x y z : ℝ), x ^ 2 + y ^ 2 + z ^ 2 = 1 → |ev (Ham kin + comb (Mom c) (s * ‖k‖ * x) (s * ‖k‖ * y) (s * ‖k‖ * z)) - ev (Ham kin) - m * (s * ‖k‖) ^ 2| ≤ err * (s * ‖k‖) ^ 2
    --> k0 : k ∈ {0}ᶜ
    have k1 : 0 < ‖k‖ := norm_pos_iff.2 k0
    have e (a : ℝ) : s * ‖k‖ * (a / ‖k‖) = s * a := by field_simp
    have := hk (k 0 / ‖k‖) (k 1 / ‖k‖) (k 2 / ‖k‖) (by
      --> ⊢ (k.ofLp 0 / ‖k‖) ^ 2 + (k.ofLp 1 / ‖k‖) ^ 2 + (k.ofLp 2 / ‖k‖) ^ 2 = 1
      field_simp; /-> ⊢ k.ofLp 0 ^ 2 + k.ofLp 1 ^ 2 + k.ofLp 2 ^ 2 = ‖k‖ ^ 2 -/ rw [EuclideanSpace.real_norm_sq_eq, Fin.sum_univ_three])
    --> this : |ev (Ham kin + comb (Mom c) (s * ‖k‖ * (k.ofLp 0 / ‖k‖)) (s * ‖k‖ * (k.ofLp 1 / ‖k‖)) (s * ‖k‖ * (k.ofLp 2 / ‖k‖))) - ev (Ham kin) - m * (s * ‖k‖) ^ 2| ≤ err * (s * ‖k‖) ^ 2
    rw [e, e, e, abs_le] at this
    --> this : -(err * (s * ‖k‖) ^ 2) ≤ ev (Ham kin + comb (Mom c) (s * k.ofLp 0) (s * k.ofLp 1) (s * k.ofLp 2)) - ev (Ham kin) - m * (s * ‖k‖) ^ 2 ∧ ev (Ham kin + comb (Mom c) (s * k.ofLp 0) (s * k.ofLp 1) (s * k.ofLp 2)) - ev (Ham kin) - m * (s * ‖k‖) ^ 2 ≤ err * (s * ‖k‖) ^ 2
    rw [b0, band_comb h k]
    --> ⊢ lo * (ev (Ham kin + comb (Mom c) (s * k.ofLp 0) (s * k.ofLp 1) (s * k.ofLp 2)) + ‖k‖ ^ 2 / 2 - ev (Ham kin)) ≤ ‖k‖ ^ 2 / 2 ∧ ‖k‖ ^ 2 / 2 < hi * (ev (Ham kin + comb (Mom c) (s * k.ofLp 0) (s * k.ofLp 1) (s * k.ofLp 2)) + ‖k‖ ^ 2 / 2 - ev (Ham kin))
    constructor
    --> ⊢ lo * (ev (Ham kin + comb (Mom c) (s * k.ofLp 0) (s * k.ofLp 1) (s * k.ofLp 2)) + ‖k‖ ^ 2 / 2 - ev (Ham kin)) ≤ ‖k‖ ^ 2 / 2
    · linarith [mul_le_mul_of_nonneg_left this.2 lo0, mul_le_mul_of_nonneg_left hlo (sq_nonneg ‖k‖)]
    --> ⊢ ‖k‖ ^ 2 / 2 < hi * (ev (Ham kin + comb (Mom c) (s * k.ofLp 0) (s * k.ofLp 1) (s * k.ofLp 2)) + ‖k‖ ^ 2 / 2 - ev (Ham kin))
    · linarith [mul_le_mul_of_nonneg_left this.1 hi0, mul_lt_mul_of_pos_left hhi (pow_pos k1 2)]
  constructor
  --> ⊢ Claim lo
  · filter_upwards [eventually_nhdsWithin_iff.1 key] with k hk
    --> k : Space
    --> hk : k ∈ {0}ᶜ → lo * (band 5 k - band 5 0) ≤ ‖k‖ ^ 2 / 2 ∧ ‖k‖ ^ 2 / 2 < hi * (band 5 k - band 5 0)
    --> ⊢ lo * (band 5 k - band 5 0) ≤ ‖k‖ ^ 2 / 2
    by_cases k0 : k = 0
    --> k0 : k = 0
    · simp [k0]
    --> k0 : ¬k = 0
    · exact (hk k0).1
  --> ⊢ ¬Claim hi
  · intro hcl
    --> hcl : Claim hi  ⊢ False
    obtain ⟨k, h1, h2⟩ := (key.and (nhdsWithin_le_nhds hcl)).exists
    --> k : Space;  h1 : lo * (band 5 k - band 5 0) ≤ ‖k‖ ^ 2 / 2 ∧ ‖k‖ ^ 2 / 2 < hi * (band 5 k - band 5 0)
    --> h2 : hi * (band 5 k - band 5 0) ≤ ‖k‖ ^ 2 / 2
    exact h1.2.not_ge h2

/-! ## The gaps -/

/-- Each pair of plane waves contributes a nonnegative amount to `V + total`, so those outside `I` can be dropped. -/
lemma drop_pairs (f : Z3 → ℝ) (I : Finset Z3) (hI : ∀ m ∉ I, total ≤ f m) (u : Wave) :
    ∑ m ∈ I, ((f m - total + ∑ n ∈ I, ‖pot (m - n)‖) * ‖u m‖ ^ 2 +
      ∑ n ∈ I, (conj (u m) * pot (m - n) * u n).re) ≤ dot u (Ham f u) := by
  obtain ⟨s, h1, h2⟩ : ∃ s, u.support ⊆ s ∧ I ⊆ s := ⟨_, subset_union_left, subset_union_right⟩
  let t (m n : Z3) := (conj (u m) * pot (m - n) * u n).re + (‖pot (m - n)‖ * ‖u m‖ ^ 2 + ‖pot (n - m)‖ * ‖u n‖ ^ 2) / 2
  have t0 (m n) : 0 ≤ t m n := by
    have := (abs_le.1 (Complex.abs_re_le_norm (conj (u m) * pot (m - n) * u n))).1
    --> this : -‖(starRingEnd ℂ) (u m) * pot (m - n) * u n‖ ≤ ((starRingEnd ℂ) (u m) * pot (m - n) * u n).re
    simp only [t, pot_swap m n, norm_mul, Complex.norm_conj] at this ⊢
    --> this : -(‖u m‖ * ‖pot (m - n)‖ * ‖u n‖) ≤ ((starRingEnd ℂ) (u m) * pot (m - n) * u n).re
    --> ⊢ 0 ≤ ((starRingEnd ℂ) (u m) * pot (m - n) * u n).re + (‖pot (m - n)‖ * ‖u m‖ ^ 2 + ‖pot (m - n)‖ * ‖u n‖ ^ 2) / 2
    linarith [mul_nonneg (norm_nonneg (pot (m - n))) (sq_nonneg (‖u m‖ - ‖u n‖))]
  have t1 (s : Finset Z3) : ∑ m ∈ s, ∑ n ∈ s, t m n = ∑ m ∈ s, ∑ n ∈ s, (conj (u m) * pot (m - n) * u n).re +
      ∑ m ∈ s, (∑ n ∈ s, ‖pot (m - n)‖) * ‖u m‖ ^ 2 := by
    simp only [t, sum_add_distrib, ← sum_div, sum_mul]
    --> ⊢ ∑ x ∈ s, ∑ x_1 ∈ s, ((starRingEnd ℂ) (u x) * pot (x - x_1) * u x_1).re + (∑ x ∈ s, ∑ x_1 ∈ s, ‖pot (x - x_1)‖ * ‖u x‖ ^ 2 + ∑ x ∈ s, ∑ x_1 ∈ s, ‖pot (x_1 - x)‖ * ‖u x_1‖ ^ 2) / 2 = ∑ x ∈ s, ∑ x_1 ∈ s, ((starRingEnd ℂ) (u x) * pot (x - x_1) * u x_1).re + ∑ x ∈ s, ∑ i ∈ s, ‖pot (x - i)‖ * ‖u x‖ ^ 2
    rw [sum_comm (f := fun m n => ‖pot (n - m)‖ * ‖u n‖ ^ 2)]; /-> ⊢ … + (… + ∑ y ∈ s, ∑ x ∈ s, ‖pot (y - x)‖ * ‖u y‖ ^ 2) / 2 = … -/ ring
  have t2 : ∑ m ∈ I, ∑ n ∈ I, t m n ≤ ∑ m ∈ s, ∑ n ∈ s, t m n := by
    rw [← sum_product', ← sum_product']
    --> ⊢ ∑ x ∈ I ×ˢ I, t x.1 x.2 ≤ ∑ x ∈ s ×ˢ s, t x.1 x.2
    exact sum_le_sum_of_subset_of_nonneg (product_subset_product h2 h2) fun _ _ _ => t0 _ _
  have t3 (m) : ∑ n ∈ s, ‖pot (m - n)‖ ≤ total :=
    sum_le_hasSum s (fun _ _ => norm_nonneg _) <| ((Equiv.subLeft m).hasSum_iff (f := fun d => ‖pot d‖)).2 <|
      hasSum_sum_of_ne_finset_zero fun d hd => by simp [pot_out hd]
  have t4 : ∑ m ∈ I, (f m - total) * ‖u m‖ ^ 2 ≤ ∑ m ∈ s, (f m - total) * ‖u m‖ ^ 2 :=
    sum_le_sum_of_subset_of_nonneg h2 fun m _ hm => mul_nonneg (by linarith [hI m hm]) (sq_nonneg _)
  have t5 := sum_le_sum (s := s) fun m _ => mul_le_mul_of_nonneg_right (t3 m) (sq_nonneg ‖u m‖)
  --> t5 : ∑ i ∈ s, (∑ n ∈ s, ‖pot (i - n)‖) * ‖u i‖ ^ 2 ≤ ∑ i ∈ s, total * ‖u i‖ ^ 2
  rw [t1, t1] at t2
  --> t2 : ∑ m ∈ I, ∑ n ∈ I, ((starRingEnd ℂ) (u m) * pot (m - n) * u n).re + ∑ m ∈ I, (∑ n ∈ I, ‖pot (m - n)‖) * ‖u m‖ ^ 2 ≤ ∑ m ∈ s, ∑ n ∈ s, ((starRingEnd ℂ) (u m) * pot (m - n) * u n).re + ∑ m ∈ s, (∑ n ∈ s, ‖pot (m - n)‖) * ‖u m‖ ^ 2
  rw [dot_Ham, dot_mulR _ _ h1, dot_Vop _ _ h1 h1]
  --> ⊢ … ≤ ∑ m ∈ s, f m * ‖u m‖ ^ 2 + ∑ m ∈ s, ∑ n ∈ s, ((starRingEnd ℂ) (u m) * pot (m - n) * u n).re
  simp only [add_mul, sub_mul, sum_add_distrib, sum_sub_distrib] at t4 ⊢
  --> t4 : ∑ x ∈ I, f x * ‖u x‖ ^ 2 - ∑ x ∈ I, total * ‖u x‖ ^ 2 ≤ ∑ x ∈ s, f x * ‖u x‖ ^ 2 - ∑ x ∈ s, total * ‖u x‖ ^ 2
  --> ⊢ ∑ x ∈ I, f x * ‖u x‖ ^ 2 - ∑ x ∈ I, total * ‖u x‖ ^ 2 + ∑ x ∈ I, (∑ n ∈ I, ‖pot (x - n)‖) * ‖u x‖ ^ 2 + ∑ x ∈ I, ∑ n ∈ I, ((starRingEnd ℂ) (u x) * pot (x - n) * u n).re ≤ …
  linarith

def CPsd (n : ℕ) (M : ℕ → ℕ → ℂ) : Prop :=
  ∀ x : ℕ → ℂ, 0 ≤ (∑ i ∈ range n, ∑ j ∈ range n, conj (x i) * M i j * x j).re

lemma high_of {n : ℕ} {lab : ℕ → Z3} (inj : ∀ i < n, ∀ j < n, lab i = lab j → i = j) {E : ℝ}
    (hI : ∀ m, kin m < total + E → ∃ i < n, lab i = m) {w : ℕ → ℕ → ℂ}
    (h : CPsd n fun i j => pot (lab i - lab j) + ∑ a ∈ range 5, w a i * conj (w a j) +
      if i = j then ((kin (lab i) - E - total + ∑ k ∈ range n, ‖pot (lab i - lab k)‖ : ℝ) : ℂ) else 0) :
    High (Ham kin) E := by
  refine ⟨LinearMap.pi fun a => ∑ j ∈ range n, conj (w a j) • Finsupp.lapply (lab j), fun u hu => ?_⟩
  --> u : Wave
  --> hu : (LinearMap.pi fun a => ∑ j ∈ range n, (starRingEnd ℂ) (w (↑a) j) • Finsupp.lapply (lab j)) u = 0
  --> ⊢ E * ‖u‖ ^ 2 ≤ dot u ((Ham kin) u)
  have h0 (a) (ha : a ∈ range 5) : ∑ j ∈ range n, conj (w a j) * u (lab j) = 0 := by
    simpa using congrFun hu ⟨a, mem_range.1 ha⟩
  have h1 := drop_pairs (fun m => kin m - E) ((range n).image lab)
    (fun m hm => by by_contra! h; exact hm (by simpa using hI m (by linarith))) u
  --> h1 : ∑ m ∈ image lab (range n), ((kin m - E - total + ∑ n ∈ image lab (range n), ‖pot (m - n)‖) * ‖u m‖ ^ 2 + ∑ n ∈ image lab (range n), ((starRingEnd ℂ) (u m) * pot (m - n) * u n).re) ≤ dot u ((Ham fun m => kin m - E) u)
  have e (f : Z3 → ℝ) : ∑ m ∈ (range n).image lab, f m = ∑ i ∈ range n, f (lab i) :=
    sum_image fun i hi j hj => inj i (by simpa using hi) j (by simpa using hj)
  rw [← sh_Ham, dot_sh, dot_self] at h1
  --> h1 : … ≤ dot u ((Ham kin) u) - E * ‖u‖ ^ 2
  refine sub_nonneg.1 ((h fun i => u (lab i)).trans (le_of_eq_of_le ?_ h1))
  simp only [e]
  rw [Complex.re_sum]
  refine sum_congr rfl fun i hi => ?_
  --> i : ℕ;  hi : i ∈ range n
  --> ⊢ (∑ x ∈ range n, (starRingEnd ℂ) (u (lab i)) * (pot (lab i - lab x) + ∑ a ∈ range 5, w a i * (starRingEnd ℂ) (w a x) + if i = x then ↑(kin (lab i) - E - total + ∑ k ∈ range n, ‖pot (lab i - lab k)‖) else 0) * u (lab x)).re = (kin (lab i) - E - total + ∑ i_1 ∈ range n, ‖pot (lab i - lab i_1)‖) * ‖u (lab i)‖ ^ 2 + ∑ i_1 ∈ range n, ((starRingEnd ℂ) (u (lab i)) * pot (lab i - lab i_1) * u (lab i_1)).re
  have : ∑ j ∈ range n, conj (u (lab i)) * (∑ a ∈ range 5, w a i * conj (w a j)) * u (lab j) = 0 := by
    simp only [mul_sum, sum_mul]; rw [sum_comm]
    --> ⊢ ∑ y ∈ range 5, ∑ x ∈ range n, (starRingEnd ℂ) (u (lab i)) * (w y i * (starRingEnd ℂ) (w y x)) * u (lab x) = 0
    exact sum_eq_zero fun a ha => by simp only [mul_assoc, ← mul_sum, h0 a ha, mul_zero]
  generalize kin (lab i) - E - total + ∑ k ∈ range n, ‖pot (lab i - lab k)‖ = r
  --> r : ℝ
  --> ⊢ (∑ x ∈ range n, (starRingEnd ℂ) (u (lab i)) * (… + if i = x then ↑r else 0) * u (lab x)).re = r * ‖u (lab i)‖ ^ 2 + …
  simp only [mul_add, add_mul, sum_add_distrib, this, mul_ite, ite_mul, mul_zero, zero_mul, sum_ite_eq, hi, if_true,
    add_zero]
  --> ⊢ (∑ x ∈ range n, (starRingEnd ℂ) (u (lab i)) * pot (lab i - lab x) * u (lab x) + (starRingEnd ℂ) (u (lab i)) * ↑r * u (lab i)).re = …
  rw [Complex.add_re, Complex.re_sum, mul_right_comm, Complex.re_mul_ofReal, re_conj_mul]; /-> ⊢ … + ‖u (lab i)‖ ^ 2 * r = r * ‖u (lab i)‖ ^ 2 + ∑ i_1 ∈ range n, ((starRingEnd ℂ) (u (lab i)) * pot (lab i - lab i_1) * u (lab i_1)).re -/ ring

lemma low_of {n : ℕ} {lab : ℕ → Z3} (inj : ∀ i < n, ∀ j < n, lab i = lab j → i = j) {E δ : ℝ} (δ0 : 0 < δ)
    {w : ℕ → ℕ → ℂ} (h : CPsd 4 fun a b => (if a = b then (-δ : ℂ) else 0) - ∑ i ∈ range n, ∑ j ∈ range n,
      conj (w a i) * w b j * (pot (lab i - lab j) + if i = j then ((kin (lab i) - E : ℝ) : ℂ) else 0)) :
    Low (Ham kin) 4 E := by
  let v (a : ℕ) : Wave := ∑ i ∈ range n, w a i • Finsupp.single (lab i) 1
  have h1 (m : Z3) (u : Wave) : inner ℂ (Finsupp.single m 1 : Wave) u = u m := by
    refine (tsum_eq_single m fun k hk => ?_).trans ?_ <;> simp [*]
  have h2 (a b) : inner ℂ (v a) (sh (Ham kin) E (v b)) = ∑ i ∈ range n, ∑ j ∈ range n,
      conj (w a i) * w b j * (pot (lab i - lab j) + if i = j then ((kin (lab i) - E : ℝ) : ℂ) else 0) := by
    rw [sum_inner]; refine sum_congr rfl fun i hi => ?_
    --> i : ℕ;  hi : i ∈ range n  ⊢ inner ℂ (w a i • fun₀ | lab i => 1) ((sh (Ham kin) E) (v b)) = …
    rw [map_sum, inner_sum]; refine sum_congr rfl fun j hj => ?_
    --> j : ℕ;  hj : j ∈ range n
    --> ⊢ inner ℂ (w a i • fun₀ | lab i => 1) ((sh (Ham kin) E) (w b j • fun₀ | lab j => 1)) = …
    rw [map_smul, inner_smul_left, inner_smul_right, h1, sh_Ham, Ham_apply, Vop_tsum,
      tsum_eq_single (lab j) (fun k hk => by simp [hk]), mul_assoc]
    --> ⊢ (starRingEnd ℂ) (w a i) * (w b j * (↑(kin (lab i) - E) * (fun₀ | lab j => 1) (lab i) + pot (lab i - lab j) * (fun₀ | lab j => 1) (lab j))) = (starRingEnd ℂ) (w a i) * (w b j * …)
    by_cases e : i = j
    --> e : i = j
    · simp [e, add_comm]
    --> e : ¬i = j
    · simp [e, mt (inj i (mem_range.1 hi) j (mem_range.1 hj)) e]
  simp only [← h2] at h
  --> h : CPsd 4 fun a b => (if a = b then -↑δ else 0) - inner ℂ (v a) ((sh (Ham kin) E) (v b))
  clear_value v
  have h3 (x : Fin 4 → ℂ) : dot (∑ a, x a • v a) (sh (Ham kin) E (∑ a, x a • v a)) ≤ -δ * ∑ a, ‖x a‖ ^ 2 := by
    refine sub_nonneg.1 ((h fun a => if a = 0 then x 0 else if a = 1 then x 1 else if a = 2 then x 2 else x 3).trans_eq ?_)
    --> ⊢ (∑ i ∈ range 4, ∑ j ∈ range 4, (starRingEnd ℂ) (if i = 0 then x 0 else if i = 1 then x 1 else if i = 2 then x 2 else x 3) * (fun a b => (if a = b then -↑δ else 0) - inner ℂ (v a) ((sh (Ham kin) E) (v b))) i j * if j = 0 then x 0 else if j = 1 then x 1 else if j = 2 then x 2 else x 3).re = -δ * ∑ a, ‖x a‖ ^ 2 - …
    simp only [← re_conj_mul, ← Complex.re_sum, ← Complex.re_ofReal_mul, dot, ← Complex.sub_re]
    --> ⊢ (∑ x_1 ∈ range 4, ∑ x_2 ∈ range 4, (starRingEnd ℂ) (if x_1 = 0 then x 0 else if x_1 = 1 then x 1 else if x_1 = 2 then x 2 else x 3) * ((if x_1 = x_2 then -↑δ else 0) - inner ℂ (v x_1) ((sh (Ham kin) E) (v x_2))) * if x_2 = 0 then x 0 else if x_2 = 1 then x 1 else if x_2 = 2 then x 2 else x 3).re = (↑(-δ) * ∑ i, (starRingEnd ℂ) (x i) * x i - inner ℂ (∑ a, x a • v ↑a) …).re
    congr 1
    --> ⊢ (∑ x_1 ∈ range 4, ∑ x_2 ∈ range 4, (starRingEnd ℂ) (if x_1 = 0 then x 0 else if x_1 = 1 then x 1 else if x_1 = 2 then x 2 else x 3) * ((if x_1 = x_2 then -↑δ else 0) - inner ℂ (v x_1) ((sh (Ham kin) E) (v x_2))) * if x_2 = 0 then x 0 else if x_2 = 1 then x 1 else if x_2 = 2 then x 2 else x 3) = ↑(-δ) * ∑ i, (starRingEnd ℂ) (x i) * x i - inner ℂ (∑ a, x a • v ↑a) ((sh (Ham kin) E) (∑ a, x a • v ↑a))
    simp [sum_range_succ, Fin.sum_univ_four]
    ring
  have li : LinearIndependent ℂ fun a : Fin 4 => v a := Fintype.linearIndependent_iff.2 fun x hx a => by
    --> x : Fin 4 → ℂ;  hx : ∑ i, x i • v ↑i = 0;  a : Fin 4  ⊢ x a = 0
    have h4 := h3 x
    --> h4 : dot (∑ a, x a • v ↑a) ((sh (Ham kin) E) (∑ a, x a • v ↑a)) ≤ -δ * ∑ a, ‖x a‖ ^ 2
    rw [hx, zero_dot] at h4
    --> h4 : 0 ≤ -δ * ∑ a, ‖x a‖ ^ 2
    have h5 := single_le_sum (fun a _ => sq_nonneg ‖x a‖) (mem_univ a)
    --> h5 : ‖x a‖ ^ 2 ≤ ∑ x_1, ‖x x_1‖ ^ 2
    have : ‖x a‖ ^ 2 ≤ 0 := by nlinarith
    simpa using this
  refine ⟨_, finrank_span_eq_card li, fun c hc => ?_⟩
  --> c : Wave;  hc : c ∈ Submodule.span ℂ (Set.range fun a => v ↑a)  ⊢ dot c ((Ham kin) c) ≤ E * ‖c‖ ^ 2
  obtain ⟨x, rfl⟩ := (Submodule.mem_span_range_iff_exists_fun ℂ).1 hc
  --> x : Fin 4 → ℂ;  hc : ∑ i, x i • v ↑i ∈ Submodule.span ℂ (Set.range fun a => v ↑a)
  --> ⊢ dot (∑ i, x i • v ↑i) ((Ham kin) (∑ i, x i • v ↑i)) ≤ E * ‖∑ i, x i • v ↑i‖ ^ 2
  have h4 := h3 x
  --> h4 : dot (∑ a, x a • v ↑a) ((sh (Ham kin) E) (∑ a, x a • v ↑a)) ≤ -δ * ∑ a, ‖x a‖ ^ 2
  rw [dot_sh, dot_self] at h4
  --> h4 : dot (∑ a, x a • v ↑a) ((Ham kin) (∑ a, x a • v ↑a)) - E * ‖∑ a, x a • v ↑a‖ ^ 2 ≤ -δ * ∑ a, ‖x a‖ ^ 2
  linarith [show 0 ≤ δ * ∑ a, ‖x a‖ ^ 2 by positivity]

end
end Mass

/-! # Symmetric trial functions, and sums over a 48th of the lattice -/
namespace Mass
noncomputable section
open ComplexConjugate Finset

abbrev Fld := ℤ → ℤ → ℤ → ℂ
abbrev Den := ℤ → ℤ → ℤ → ℝ

def S0 {M : Type} [Add M] (F : ℤ → ℤ → ℤ → M) (x y z : ℤ) : M :=
  F (x + 1) (y + 1) (z - 1) + F (x + 1) (y - 1) (z + 1) + F (x - 1) (y + 1) (z + 1) + F (x - 1) (y - 1) (z - 1)
def S1 {M : Type} [Add M] (F : ℤ → ℤ → ℤ → M) (x y z : ℤ) : M :=
  F (x + 1) (y + 1) (z + 1) + F (x + 1) (y - 1) (z - 1) + F (x - 1) (y + 1) (z - 1) + F (x - 1) (y - 1) (z + 1)
def S2 {M : Type} [Add M] (F : ℤ → ℤ → ℤ → M) (x y z : ℤ) : M :=
  F (x + 3) (y + 1) (z + 1) + F (x + 3) (y - 1) (z - 1) + F (x + 1) (y + 3) (z + 1) + F (x + 1) (y + 1) (z + 3) +
  F (x + 1) (y - 1) (z - 3) + F (x + 1) (y - 3) (z - 1) + F (x - 1) (y + 3) (z - 1) + F (x - 1) (y + 1) (z - 3) +
  F (x - 1) (y - 1) (z + 3) + F (x - 1) (y - 3) (z + 1) + F (x - 3) (y + 1) (z - 1) + F (x - 3) (y - 1) (z + 1)
def S3 {M : Type} [Add M] (F : ℤ → ℤ → ℤ → M) (x y z : ℤ) : M :=
  F (x + 3) (y + 1) (z - 1) + F (x + 3) (y - 1) (z + 1) + F (x + 1) (y + 3) (z - 1) + F (x + 1) (y + 1) (z - 3) +
  F (x + 1) (y - 1) (z + 3) + F (x + 1) (y - 3) (z + 1) + F (x - 1) (y + 3) (z + 1) + F (x - 1) (y + 1) (z + 3) +
  F (x - 1) (y - 1) (z - 3) + F (x - 1) (y - 3) (z - 1) + F (x - 3) (y + 1) (z + 1) + F (x - 3) (y - 1) (z - 1)
def S4 {M : Type} [Add M] (F : ℤ → ℤ → ℤ → M) (x y z : ℤ) : M :=
  F (x + 2) (y + 2) z + F (x + 2) y (z + 2) + F (x + 2) y (z - 2) + F (x + 2) (y - 2) z +
  F x (y + 2) (z + 2) + F x (y + 2) (z - 2) + F x (y - 2) (z + 2) + F x (y - 2) (z - 2) +
  F (x - 2) (y + 2) z + F (x - 2) y (z + 2) + F (x - 2) y (z - 2) + F (x - 2) (y - 2) z
def S5 {M : Type} [Add M] (F : ℤ → ℤ → ℤ → M) (x y z : ℤ) : M :=
  F (x + 2) y z + F x (y + 2) z + F x y (z + 2) + F x y (z - 2) +
  F x (y - 2) z + F (x - 2) y z

/-- `H - E` in Cartesian labels, with the origin on an atom. -/
def Op (E : ℝ) (F : Fld) : Fld := fun x y z =>
  (unit * ((x : ℝ) ^ 2 + (y : ℝ) ^ 2 + (z : ℝ) ^ 2) - E : ℝ) * F x y z +
  (((v3 + w3) / 2 : ℝ) * (S0 F x y z + S1 F x y z) + ((v3 - w3) / 2 : ℝ) * (Complex.I * (S0 F x y z - S1 F x y z)) +
  ((v11 + w11) / 2 : ℝ) * (S2 F x y z + S3 F x y z) + ((v11 - w11) / 2 : ℝ) * (Complex.I * (S2 F x y z - S3 F x y z)) +
  v8 * S4 F x y z + w4 * S5 F x y z)

def at3 {M : Type} (F : ℤ → ℤ → ℤ → M) (m : Z3) : M := F (m 1 + m 2 - m 0) (m 0 + m 2 - m 1) (m 0 + m 1 - m 2)
def phase (n : ℤ) : ℂ := Complex.exp (angle n * Complex.I)
def Rep (u : Wave) (F : Fld) (s : ℝ) : Prop := ∀ m, u m = s * phase (m 0 + m 1 + m 2) * at3 F m
def rot (n : ℤ) : ℂ := if n % 4 = 0 then 1 else if n % 4 = 1 then -Complex.I else if n % 4 = 2 then -1 else Complex.I

lemma phase_add (a b : ℤ) : phase (a + b) = phase a * phase b := by
  simp only [phase, angle, ← Complex.exp_add]; congr 1; push_cast; /-> ⊢ ↑Real.pi * (↑a + ↑b) / 4 * Complex.I = ↑Real.pi * ↑a / 4 * Complex.I + ↑Real.pi * ↑b / 4 * Complex.I -/ ring
lemma phase_rot (n : ℤ) : phase (-n + -n) = rot n := by
  have h1 : phase (-n + -n) = (-Complex.I) ^ n := by
    rw [← Complex.exp_neg_pi_div_two_mul_I, ← Complex.exp_int_mul, phase, angle]; congr 1; push_cast; /-> ⊢ ↑Real.pi * (-↑n + -↑n) / 4 * Complex.I = ↑n * (-↑Real.pi / 2 * Complex.I) -/ ring
  have h2 : (-Complex.I) ^ (4 : ℤ) = 1 := by norm_cast; simp [pow_succ]
  have h3 : (-Complex.I) ^ n = (-Complex.I) ^ (n % 4 + 4 * (n / 4)) := by congr 1; /-> ⊢ n = n % 4 + 4 * (n / 4) -/ omega
  rw [h1, h3, zpow_add₀ (by simp), zpow_mul, h2, one_zpow, mul_one]
  --> ⊢ (-Complex.I) ^ (n % 4) = rot n
  obtain h | h | h | h : n % 4 = 0 ∨ n % 4 = 1 ∨ n % 4 = 2 ∨ n % 4 = 3 := by omega
  all_goals simp only [rot, h]; norm_cast; try simp [pow_succ]
lemma pot_phase (d : Z3) : pot d * phase (-(d 0 + d 1 + d 2)) =
    (formV (shell d) + formW (shell d)) / 2 + (formV (shell d) - formW (shell d)) / 2 * rot (d 0 + d 1 + d 2) := by
  rw [pot_eq]; generalize d 0 + d 1 + d 2 = n
  --> n : ℤ
  --> ⊢ { re := formV (shell d) * Real.cos (angle n), im := formW (shell d) * Real.sin (angle n) } * phase (-n) = … + … * rot n
  have h1 : phase n * phase (-n) = 1 := by rw [← phase_add]; /-> ⊢ phase (n + -n) = 1 -/ simp [phase, angle]
  have h2 : Complex.exp (-(angle n) * Complex.I) = phase (-n) := by simp [phase, angle, neg_div]
  rw [← phase_rot, phase_add, Complex.mk_eq_add_mul_I]
  --> ⊢ (↑(formV (shell d) * Real.cos (angle n)) + ↑(formW (shell d) * Real.sin (angle n)) * Complex.I) * phase (-n) = … + … * (phase (-n) * phase (-n))
  simp only [Complex.ofReal_mul, Complex.ofReal_cos, Complex.ofReal_sin, Complex.cos, Complex.sin, h2]
  --> ⊢ (↑(formV (shell d)) * ((Complex.exp (↑(angle n) * Complex.I) + phase (-n)) / 2) + ↑(formW (shell d)) * ((phase (-n) - Complex.exp (↑(angle n) * Complex.I)) * Complex.I / 2) * Complex.I) * phase (-n) = …
  rw [← phase]
  --> ⊢ (↑(formV (shell d)) * ((phase n + phase (-n)) / 2) + ↑(formW (shell d)) * ((phase (-n) - phase n) * Complex.I / 2) * Complex.I) * phase (-n) = …
  linear_combination (formV (shell d) + formW (shell d) : ℂ) / 2 * h1 +
    (formW (shell d) * (phase (-n) - phase n) * phase (-n) / 2) * Complex.I_sq

lemma sum_cube (f : Z3 → ℂ) : ∑ d ∈ cube 2, f d = ∑ a ∈ Icc (-2) 2, ∑ b ∈ Icc (-2) 2, ∑ c ∈ Icc (-2) 2, f ![a, b, c] := by
  simp only [← sum_product']
  --> ⊢ ∑ d ∈ cube 2, f d = ∑ x ∈ Icc (-2) 2 ×ˢ Icc (-2) 2 ×ˢ Icc (-2) 2, f ![x.1, x.2.1, x.2.2]
  exact sum_nbij' (fun d => (d 0, d 1, d 2)) (fun p => ![p.1, p.2.1, p.2.2])
    (fun d => by simp only [mem_cube, all3, mem_product, mem_Icc]; /-> d : Z3  ⊢ (-2 ≤ d 0 ∧ d 0 ≤ 2) ∧ (-2 ≤ d 1 ∧ d 1 ≤ 2) ∧ -2 ≤ d 2 ∧ d 2 ≤ 2 → (-2 ≤ d 0 ∧ d 0 ≤ 2) ∧ (-2 ≤ d 1 ∧ d 1 ≤ 2) ∧ -2 ≤ d 2 ∧ d 2 ≤ 2 -/ exact id)
    (fun d => by simp only [mem_cube, all3, mem_product, mem_Icc]; /-> d : ℤ × ℤ × ℤ  ⊢ (-2 ≤ d.1 ∧ d.1 ≤ 2) ∧ (-2 ≤ d.2.1 ∧ d.2.1 ≤ 2) ∧ -2 ≤ d.2.2 ∧ d.2.2 ≤ 2 → (-2 ≤ ![d.1, d.2.1, d.2.2] 0 ∧ ![d.1, d.2.1, d.2.2] 0 ≤ 2) ∧ (-2 ≤ ![d.1, d.2.1, d.2.2] 1 ∧ ![d.1, d.2.1, d.2.2] 1 ≤ 2) ∧ -2 ≤ ![d.1, d.2.1, d.2.2] 2 ∧ ![d.1, d.2.1, d.2.2] 2 ≤ 2 -/ exact id)
    (by simp [ext3]) (fun _ _ => rfl) fun d _ => congrArg f (by simp [ext3])
lemma sum_five (f : ℤ → ℂ) : ∑ a ∈ Icc (-2) 2, f a = f (-2) + (f (-1) + (f 0 + (f 1 + f 2))) := by
  rw [show Icc (-2 : ℤ) 2 = {-2, -1, 0, 1, 2} by ext; simp; omega]; /-> ⊢ ∑ a ∈ {-2, -1, 0, 1, 2}, f a = f (-2) + (f (-1) + (f 0 + (f 1 + f 2))) -/ simp

lemma Rep.op {u : Wave} {F : Fld} {s : ℝ} (h : Rep u F s) (E : ℝ) : Rep (sh (Ham kin) E u) (Op E F) s := fun m => by
  --> ⊢ ((sh (Ham kin) E) u) m = ↑s * phase (m 0 + m 1 + m 2) * at3 (Op E F) m
  obtain ⟨x, hx⟩ : ∃ x, m 1 + m 2 - m 0 = x := ⟨_, rfl⟩
  obtain ⟨y, hy⟩ : ∃ x, m 0 + m 2 - m 1 = x := ⟨_, rfl⟩
  obtain ⟨z, hz⟩ : ∃ x, m 0 + m 1 - m 2 = x := ⟨_, rfl⟩
  have h1 (d : Z3) : pot d * u (m - d) = s * phase (m 0 + m 1 + m 2) * (pot d * phase (-(d 0 + d 1 + d 2)) *
      F (x - (d 1 + d 2 - d 0)) (y - (d 0 + d 2 - d 1)) (z - (d 0 + d 1 - d 2))) := by
    rw [h, show (m - d) 0 + (m - d) 1 + (m - d) 2 = m 0 + m 1 + m 2 + -(d 0 + d 1 + d 2) by simp; ring, phase_add,
      show at3 F (m - d) = F (x - (d 1 + d 2 - d 0)) (y - (d 0 + d 2 - d 1)) (z - (d 0 + d 1 - d 2)) by
        simp only [at3, Pi.sub_apply]; /-> ⊢ F (m 1 - d 1 + (m 2 - d 2) - (m 0 - d 0)) (m 0 - d 0 + (m 2 - d 2) - (m 1 - d 1)) (m 0 - d 0 + (m 1 - d 1) - (m 2 - d 2)) = … -/ congr 1 <;> omega]
    --> ⊢ pot d * (↑s * (phase (m 0 + m 1 + m 2) * phase (-(d 0 + d 1 + d 2))) * …) = ↑s * phase (m 0 + m 1 + m 2) * (pot d * phase (-(d 0 + d 1 + d 2)) * F (x - (d 1 + d 2 - d 0)) (y - (d 0 + d 2 - d 1)) (z - (d 0 + d 1 - d 2)))
    ring
  rw [sh_Ham, Ham_apply, Vop_apply, sum_congr rfl fun d _ => h1 d, ← mul_sum, h, mul_left_comm, ← mul_add]
  --> ⊢ ↑s * phase (m 0 + m 1 + m 2) * (↑(kin m - E) * at3 F m + ∑ i ∈ cube 2, pot i * phase (-(i 0 + i 1 + i 2)) * F (x - (i 1 + i 2 - i 0)) (y - (i 0 + i 2 - i 1)) (z - (i 0 + i 1 - i 2))) = …
  congr 1
  --> ⊢ ↑(kin m - E) * at3 F m + … = at3 (Op E F) m
  simp only [pot_phase, at3, kin, shell, hx, hy, hz, Op]
  congr 1
  --> ⊢ ↑(unit * ↑(x ^ 2 + y ^ 2 + z ^ 2) - E) * F x y z = ↑(unit * (↑x ^ 2 + ↑y ^ 2 + ↑z ^ 2) - E) * F x y z
  · push_cast; /-> ⊢ (↑unit * (↑x ^ 2 + ↑y ^ 2 + ↑z ^ 2) - ↑E) * F x y z = (↑unit * (↑x ^ 2 + ↑y ^ 2 + ↑z ^ 2) - ↑E) * F x y z -/ rfl
  rw [sum_cube]
  simp only [Matrix.cons_val, sum_five]
  simp only [formV, formW, rot, Int.reduceNeg, Int.reduceAdd, Int.reduceSub, Int.reducePow, Int.reduceMod, Int.reduceEq,
    ↓reduceIte, Complex.ofReal_zero, add_zero, zero_add, sub_zero, zero_div, zero_mul, sub_neg_eq_add]
  simp only [S0, S1, S2, S3, S4, S5]
  push_cast; ring

def Near (r : ℕ) (x y z : ℤ) : Prop :=
  x.natAbs ≤ 3 * r ∧ y.natAbs ≤ 3 * r ∧ z.natAbs ≤ 3 * r ∧ x.natAbs + y.natAbs + z.natAbs ≤ 5 * r
def Supp {M : Type} [Zero M] (r : ℕ) (F : ℤ → ℤ → ℤ → M) : Prop := ∀ x y z, ¬Near r x y z → F x y z = 0
def cyc {M : Type} (F : ℤ → ℤ → ℤ → M) (x y z : ℤ) : M := F y z x

variable {r : ℕ} {F G : Fld} {f f' : Den}

lemma Supp.cyc (h : Supp r F) : Supp r (cyc F) := fun x y z hn => h y z x (by unfold Near at *; /-> hn : ¬(x.natAbs ≤ 3 * r ∧ y.natAbs ≤ 3 * r ∧ z.natAbs ≤ 3 * r ∧ x.natAbs + y.natAbs + z.natAbs ≤ 5 * r)  ⊢ ¬(y.natAbs ≤ 3 * r ∧ z.natAbs ≤ 3 * r ∧ x.natAbs ≤ 3 * r ∧ y.natAbs + z.natAbs + x.natAbs ≤ 5 * r) -/ omega)
lemma Supp.succ (h : Supp r F) : Supp (r + 1) F := fun x y z hn => h x y z (by unfold Near at *; /-> hn : ¬(x.natAbs ≤ 3 * (r + 1) ∧ y.natAbs ≤ 3 * (r + 1) ∧ z.natAbs ≤ 3 * (r + 1) ∧ x.natAbs + y.natAbs + z.natAbs ≤ 5 * (r + 1))  ⊢ ¬(x.natAbs ≤ 3 * r ∧ y.natAbs ≤ 3 * r ∧ z.natAbs ≤ 3 * r ∧ x.natAbs + y.natAbs + z.natAbs ≤ 5 * r) -/ omega)
lemma Supp.out {M : Type} [Zero M] {F : ℤ → ℤ → ℤ → M} (h : Supp r F) {m : Z3} (hm : m ∉ cube (3 * r)) :
    at3 F m = 0 :=
  h _ _ _ fun ⟨h1, h2, h3, _⟩ => hm (mem_cube.2 (all3.2 (by omega)))
lemma Supp.rep (h : Supp r F) (s : ℝ) : ∃ u, Rep u F s :=
  ⟨Finsupp.onFinset (cube (3 * r)) (fun m => s * phase (m 0 + m 1 + m 2) * at3 F m)
    (fun m => by contrapose!; intro hm; rw [h.out hm, mul_zero]), fun _ => rfl⟩
lemma Supp.op (h : Supp r F) (E : ℝ) : Supp (r + 1) (Op E F) := fun x y z hn => by
  --> ⊢ Op E F x y z = 0
  have k (a b c : ℤ) (h1 : Near 1 (a - x) (b - y) (c - z)) : F a b c = 0 := h a b c fun h2 => hn <| by
    --> a b c : ℤ;  h1 : Near 1 (a - x) (b - y) (c - z);  h2 : Near r a b c  ⊢ Near (r + 1) x y z
    have t (a x : ℤ) : x.natAbs ≤ a.natAbs + (a - x).natAbs := by omega
    have := t a x; have := t b y; have := t c z
    --> this✝¹ : x.natAbs ≤ a.natAbs + (a - x).natAbs;  this✝ : y.natAbs ≤ b.natAbs + (b - y).natAbs
    --> this : z.natAbs ≤ c.natAbs + (c - z).natAbs
    obtain ⟨_, _, _, _⟩ := h1; obtain ⟨_, _, _, _⟩ := h2
    --> left✝⁵ : (a - x).natAbs ≤ 3 * 1;  left✝⁴ : (b - y).natAbs ≤ 3 * 1;  left✝³ : (c - z).natAbs ≤ 3 * 1
    --> right✝¹ : (a - x).natAbs + (b - y).natAbs + (c - z).natAbs ≤ 5 * 1;  left✝² : a.natAbs ≤ 3 * r
    --> left✝¹ : b.natAbs ≤ 3 * r;  left✝ : c.natAbs ≤ 3 * r;  right✝ : a.natAbs + b.natAbs + c.natAbs ≤ 5 * r
    refine ⟨?_, ?_, ?_, ?_⟩ <;> linarith
  simp (disch := (simp only [Near, add_sub_cancel_left, sub_sub_cancel_left, sub_self]; decide)) only [Op, S0, S1, S2, S3, S4, S5, k]
  simp

structure Scal (F : Fld) : Prop where
  xy : ∀ x y z, F y x z = F x y z
  yz : ∀ x y z, F x z y = F x y z
  nx : ∀ x y z, F (-x) y z = conj (F x y z)
structure Vect (F : Fld) : Prop where
  yz : ∀ x y z, F x z y = F x y z
  nx : ∀ x y z, F (-x) y z = -conj (F x y z)
  ny : ∀ x y z, F x (-y) z = conj (F x y z)
structure Good (r : ℕ) (f : Den) : Prop where
  xy : ∀ x y z, f y x z = f x y z
  yz : ∀ x y z, f x z y = f x y z
  nx : ∀ x y z, f (-x) y z = f x y z
  supp : Supp r f

lemma Scal.ny (h : Scal F) (x y z : ℤ) : F x (-y) z = conj (F x y z) := by rw [h.xy, h.nx, h.xy]
lemma Scal.cyc (h : Scal F) (x y z : ℤ) : F y z x = F x y z := by rw [h.yz, h.xy]
lemma Vect.nz (h : Vect F) (x y z : ℤ) : F x y (-z) = conj (F x y z) := by rw [h.yz, h.ny, h.yz]

lemma op_xy (E : ℝ) (F : Fld) (x y z : ℤ) : Op E F y x z = Op E (fun x y z => F y x z) x y z := by
  simp only [Op, S0, S1, S2, S3, S4, S5]; push_cast; ring
lemma op_yz (E : ℝ) (F : Fld) (x y z : ℤ) : Op E F x z y = Op E (fun x y z => F x z y) x y z := by
  simp only [Op, S0, S1, S2, S3, S4, S5]; push_cast; ring
lemma op_cyc (E : ℝ) (F : Fld) : Op E (cyc F) = cyc (Op E F) := by
  ext x y z; rw [cyc, op_yz E F, op_xy E _ x y z]; /-> x y z : ℤ  ⊢ Op E (cyc F) x y z = Op E (fun x y z => F y z x) x y z -/ rfl
lemma op_nx (E : ℝ) {s : ℂ} (h : ∀ x y z, F (-x) y z = s * conj (F x y z)) (x y z : ℤ) :
    Op E F (-x) y z = s * conj (Op E F x y z) := by
  have e1 (a : ℤ) : -x + a = -(x - a) := by ring
  have e2 (a : ℤ) : -x - a = -(x + a) := by ring
  simp only [Op, S0, S1, S2, S3, S4, S5, e1, e2, h, map_add, map_sub, map_mul, Complex.conj_ofReal, Complex.conj_I]
  push_cast; ring
lemma Scal.op (h : Scal F) (E : ℝ) : Scal (Op E F) where
  xy x y z := by rw [op_xy, funext₃ h.xy]
  yz x y z := by rw [op_yz, funext₃ h.yz]
  nx x y z := by rw [op_nx E (s := 1) (by simpa using h.nx), one_mul]
lemma Vect.op (h : Vect F) (E : ℝ) : Vect (Op E F) where
  yz x y z := by rw [op_yz, funext₃ h.yz]
  nx x y z := by rw [op_nx E (s := -1) (by simpa using h.nx), neg_one_mul]
  ny x y z := by rw [op_xy, op_nx E (s := 1) (by simp [h.ny]), one_mul, ← op_xy]

def d2 (F G : Fld) : Den := fun x y z => (F x y z).re * (G x y z).re + (F x y z).im * (G x y z).im
def d6 (F G : Fld) : Den := d2 F G + d2 (cyc F) (cyc G) + d2 (cyc (cyc F)) (cyc (cyc G))
def Tot (f : Den) : ℝ := ∑' m, at3 f m

lemma Supp.d2 (h : Supp r F) (G : Fld) : Supp r (d2 F G) := fun x y z hn => by simp [Mass.d2, h x y z hn]
lemma Supp.add (h : Supp r f) (h' : Supp r f') : Supp r (f + f') := fun x y z hn => by
  --> ⊢ (f + f') x y z = 0
  simp [h x y z hn, h' x y z hn]
lemma Supp.summable (h : Supp r f) : Summable (at3 f) := summable_of_ne_finset_zero fun _ => h.out
lemma Tot_add (h : Supp r f) (h' : Supp r f') : Tot (f + f') = Tot f + Tot f' := h.summable.tsum_add h'.summable
lemma Tot_d6 (h : Supp r F) (G : Fld) :
    Tot (d6 F G) = Tot (d2 F G) + Tot (d2 (cyc F) (cyc G)) + Tot (d2 (cyc (cyc F)) (cyc (cyc G))) := by
  rw [d6, Tot_add ((h.d2 _).add (h.cyc.d2 _)) (h.cyc.cyc.d2 _), Tot_add (h.d2 _) (h.cyc.d2 _)]
lemma Good.add (h : Good r f) (h' : Good r f') : Good r (f + f') :=
  ⟨fun x y z => congrArg₂ (· + ·) (h.xy x y z) (h'.xy x y z), fun x y z => congrArg₂ (· + ·) (h.yz x y z) (h'.yz x y z),
    fun x y z => congrArg₂ (· + ·) (h.nx x y z) (h'.nx x y z), h.supp.add h'.supp⟩
lemma good2 (h : Scal F) (h' : Scal G) (hs : Supp r F) : Good r (d2 F G) :=
  ⟨fun x y z => by simp only [d2, h.xy x y z, h'.xy x y z], fun x y z => by simp only [d2, h.yz x y z, h'.yz x y z],
    fun x y z => by simp [d2, h.nx, h'.nx], hs.d2 G⟩
lemma good6 (h : Vect F) (h' : Vect G) (hs : Supp r F) : Good r (d6 F G) := by
  refine ⟨fun x y z => ?_, fun x y z => ?_, fun x y z => by simp [d6, d2, cyc, h.nx, h'.nx, h.ny, h'.ny, h.nz, h'.nz],
    ((hs.d2 _).add (hs.cyc.d2 _)).add (hs.cyc.cyc.d2 _)⟩ <;>
  · simp only [d6, d2, cyc, Pi.add_apply, h.yz x y z, h'.yz x y z, h.yz y z x, h'.yz y z x, h.yz z x y, h'.yz z x y]
    ring

lemma Rep.dot {u v : Wave} {s : ℝ} (h : Rep u F s) (h' : Rep v G s) : dot u v = s ^ 2 * Tot (d2 F G) := by
  rw [dot_wave, Tot, ← tsum_mul_left]; congr 1; ext m
  --> m : Fin 3 → ℤ  ⊢ ((starRingEnd ℂ) (u m) * v m).re = s ^ 2 * at3 (d2 F G) m
  have : conj (phase (m 0 + m 1 + m 2)) * phase (m 0 + m 1 + m 2) = 1 := by
    rw [Complex.conj_mul', phase, Complex.norm_exp_ofReal_mul_I]; /-> ⊢ ↑1 ^ 2 = 1 -/ simp
  rw [show conj (u m) * v m = (s ^ 2 : ℝ) * (conj (at3 F m) * at3 G m) by
    rw [h, h']; simp only [map_mul, Complex.conj_ofReal]; push_cast
    --> ⊢ ↑s * (starRingEnd ℂ) (phase (m 0 + m 1 + m 2)) * (starRingEnd ℂ) (at3 F m) * (↑s * phase (m 0 + m 1 + m 2) * at3 G m) = ↑s ^ 2 * …
    linear_combination (s ^ 2 * (conj (at3 F m) * at3 G m)) * this, Complex.re_ofReal_mul]
  --> ⊢ s ^ 2 * ((starRingEnd ℂ) (at3 F m) * at3 G m).re = s ^ 2 * at3 (d2 F G) m
  simp [at3, d2]

def half (x : ℤ) : ℕ := if 0 < x then 2 else if x = 0 then 1 else 0
def order (x y z : ℤ) : ℕ := if y < x then (if z < y then 6 else if z = y then 3 else 0) else
  if y = x then (if z < y then 3 else if z = y then 1 else 0) else 0
def wt (x y z : ℤ) : ℕ := half x * half y * half z * order x y z
/-- The value at the point of the wedge with coordinates `a`, `b` and `c`. -/
def atW {M : Type} (F : ℤ → ℤ → ℤ → M) (a b c : ℕ) : M := F (c + 2 * b + 2 * a : ℕ) (c + 2 * b : ℕ) c

lemma Good.fold (h : Good r f) : Tot f = Tot fun x y z => wt x y z * f x y z := by
  obtain ⟨T, hT⟩ : ∃ T : Den → ℝ, ∀ w, T w = Tot fun x y z => w x y z * f x y z := ⟨_, fun _ => rfl⟩
  have sp (w : Den) : Supp r fun x y z => w x y z * f x y z := fun x y z hn => by simp [h.supp x y z hn]
  have add (w w' : Den) : T (fun x y z => w x y z + w' x y z) = T w + T w' := by
    simp only [hT, add_mul]; /-> ⊢ (Tot fun x y z => w x y z * f x y z + w' x y z * f x y z) = (Tot fun x y z => w x y z * f x y z) + Tot fun x y z => w' x y z * f x y z -/ exact Tot_add (sp w) (sp w')
  have inv (σ : Z3 → Z3) (hσ : σ.Involutive) (g g' : Z3 → ℝ) (h : ∀ m, g m = g' (σ m)) : ∑' m, g m = ∑' m, g' m :=
    (tsum_congr h).trans ((hσ.toPerm σ).tsum_eq g')
  have xy (w : Den) : T (fun x y z => w y x z) = T w := by
    simp only [hT]
    --> ⊢ (Tot fun x y z => w y x z * f x y z) = Tot fun x y z => w x y z * f x y z
    refine inv (fun m => ![m 1, m 0, m 2]) (fun m => by simp [ext3]) _ _ fun m => ?_
    --> m : Z3
    --> ⊢ at3 (fun x y z => w y x z * f x y z) m = at3 (fun x y z => w x y z * f x y z) ![m 1, m 0, m 2]
    simp only [at3, Matrix.cons_val]; /-> ⊢ w (m 0 + m 2 - m 1) (m 1 + m 2 - m 0) (m 0 + m 1 - m 2) * f (m 1 + m 2 - m 0) (m 0 + m 2 - m 1) (m 0 + m 1 - m 2) = w (m 0 + m 2 - m 1) (m 1 + m 2 - m 0) (m 1 + m 0 - m 2) * f (m 0 + m 2 - m 1) (m 1 + m 2 - m 0) (m 1 + m 0 - m 2) -/ rw [h.xy, add_comm (m 1) (m 0)]
  have yz (w : Den) : T (fun x y z => w x z y) = T w := by
    simp only [hT]
    --> ⊢ (Tot fun x y z => w x z y * f x y z) = Tot fun x y z => w x y z * f x y z
    refine inv (fun m => ![m 0, m 2, m 1]) (fun m => by simp [ext3]) _ _ fun m => ?_
    --> m : Z3
    --> ⊢ at3 (fun x y z => w x z y * f x y z) m = at3 (fun x y z => w x y z * f x y z) ![m 0, m 2, m 1]
    simp only [at3, Matrix.cons_val]; /-> ⊢ w (m 1 + m 2 - m 0) (m 0 + m 1 - m 2) (m 0 + m 2 - m 1) * f (m 1 + m 2 - m 0) (m 0 + m 2 - m 1) (m 0 + m 1 - m 2) = w (m 2 + m 1 - m 0) (m 0 + m 1 - m 2) (m 0 + m 2 - m 1) * f (m 2 + m 1 - m 0) (m 0 + m 1 - m 2) (m 0 + m 2 - m 1) -/ rw [h.yz, add_comm (m 2) (m 1)]
  have nx (w : Den) : T (fun x y z => w (-x) y z) = T w := by
    simp only [hT]
    --> ⊢ (Tot fun x y z => w (-x) y z * f x y z) = Tot fun x y z => w x y z * f x y z
    refine inv (fun m => ![m 0, m 0 - m 2, m 0 - m 1]) (fun m => by simp [ext3]) _ _ fun m => ?_
    --> m : Z3
    --> ⊢ at3 (fun x y z => w (-x) y z * f x y z) m = at3 (fun x y z => w x y z * f x y z) ![m 0, m 0 - m 2, m 0 - m 1]
    simp only [at3, Matrix.cons_val]; rw [← h.nx]; /-> ⊢ w (-(m 1 + m 2 - m 0)) (m 0 + m 2 - m 1) (m 0 + m 1 - m 2) * f (-(m 1 + m 2 - m 0)) (m 0 + m 2 - m 1) (m 0 + m 1 - m 2) = w (m 0 - m 2 + (m 0 - m 1) - m 0) (m 0 + (m 0 - m 1) - (m 0 - m 2)) (m 0 + (m 0 - m 2) - (m 0 - m 1)) * f (m 0 - m 2 + (m 0 - m 1) - m 0) (m 0 + (m 0 - m 1) - (m 0 - m 2)) (m 0 + (m 0 - m 2) - (m 0 - m 1)) -/ congr 2 <;> ring
  have step (w : ℤ → ℤ → ℝ) : T (fun x y z => half x * w y z) = T fun x y _ => w x y := by
    have h1 := add (fun x y z => half x * w y z) fun x y z => half (-x) * w y z
    --> h1 : (T fun x y z => ↑(half x) * w y z + ↑(half (-x)) * w y z) = (T fun x y z => ↑(half x) * w y z) + T fun x y z => ↑(half (-x)) * w y z
    have h2 (x : ℤ) : (half x + half (-x) : ℝ) = 2 := by norm_cast; unfold half; /-> ⊢ ((if 0 < x then 2 else if x = 0 then 1 else 0) + if 0 < -x then 2 else if -x = 0 then 1 else 0) = 2 -/ split_ifs <;> omega
    simp only [← add_mul, h2, two_mul] at h1
    --> h1 : (T fun x y z => w y z + w y z) = (T fun x y z => ↑(half x) * w y z) + T fun x y z => ↑(half (-x)) * w y z
    linarith [nx fun x y z => half x * w y z, add (fun _ y z => w y z) fun _ y z => w y z,
      xy fun _ y z => w y z, yz fun x y _ => w x y]
  --> step : ∀ (w : ℤ → ℤ → ℝ), (T fun x y z => ↑(half x) * w y z) = T fun x y x_1 => w x y
  have s1 := step fun _ _ => 1
  --> s1 : (T fun x y z => ↑(half x) * 1) = T fun x y x_1 => 1
  have s2 := step fun x _ => half x * 1
  --> s2 : (T fun x y z => ↑(half x) * (↑(half y) * 1)) = T fun x y x_1 => ↑(half x) * 1
  have s3 := step fun x y => half x * (half y * 1)
  --> s3 : (T fun x y z => ↑(half x) * (↑(half y) * (↑(half z) * 1))) = T fun x y x_1 => ↑(half x) * (↑(half y) * 1)
  have six (x y z : ℤ) : order x y z + order y x z + order x z y + order z x y + order y z x + order z y x = 6 := by
    unfold order
    rcases lt_trichotomy x y with a | a | a <;> rcases lt_trichotomy y z with b | b | b <;>
      rcases lt_trichotomy x z with c | c | c <;> first | (exfalso; omega) | simp (disch := omega) only [if_pos, if_neg]
  have key : T (fun x y z => (wt x y z + wt y x z + wt x z y + wt z x y + wt y z x + wt z y x : ℝ)) =
      6 * T fun x y z => half x * (half y * (half z * 1)) := by
    simp only [hT, Tot, ← tsum_mul_left, at3]; congr 1; ext m
    --> m : Z3  ⊢ (long)
    generalize m 1 + m 2 - m 0 = x, m 0 + m 2 - m 1 = y, m 0 + m 1 - m 2 = z
    --> x y z : ℤ  ⊢ (… + ↑(wt z y x)) * f x y z = 6 * (… * f x y z)
    have := congrArg (Nat.cast (R := ℝ)) (six x y z)
    --> this : ↑(order x y z + order y x z + order x z y + order z x y + order y z x + order z y x) = ↑6
    simp only [wt]; push_cast at this ⊢
    --> this : ↑(order x y z) + ↑(order y x z) + ↑(order x z y) + ↑(order z x y) + ↑(order y z x) + ↑(order z y x) = 6
    --> ⊢ (↑(half x) * ↑(half y) * ↑(half z) * ↑(order x y z) + ↑(half y) * ↑(half x) * ↑(half z) * ↑(order y x z) + ↑(half x) * ↑(half z) * ↑(half y) * ↑(order x z y) + ↑(half z) * ↑(half x) * ↑(half y) * ↑(order z x y) + ↑(half y) * ↑(half z) * ↑(half x) * ↑(order y z x) + ↑(half z) * ↑(half y) * ↑(half x) * ↑(order z y x)) * f x y z = …
    linear_combination (half x * half y * half z * f x y z) * this
  rw [add, add, add, add, add] at key
  --> key : ((((((T fun x y z => ↑(wt x y z)) + T fun x y z => ↑(wt y x z)) + T fun x y z => ↑(wt x z y)) + T fun x y z => ↑(wt z x y)) + T fun x y z => ↑(wt y z x)) + T fun x y z => ↑(wt z y x)) = …
  rw [← hT, show Tot f = T fun _ _ _ => 1 by simp [hT]]
  --> ⊢ (T fun x x_1 x_2 => 1) = T fun x y z => ↑(wt x y z)
  linarith [xy fun x y z => wt x y z, yz fun x y z => wt x y z, yz fun x y z => wt y x z, xy fun x y z => wt x z y,
    xy fun x y z => wt z x y]

lemma Good.wedge (h : Good r f) {A B C : ℕ} (hA : 3 * r < 2 * A) (hB : 3 * r < 2 * B) (hC : 3 * r < C) :
    Tot f = ∑ a ∈ range A, ∑ b ∈ range B, ∑ c ∈ range C, (atW wt a b c : ℕ) * atW f a b c := by
  have inj : Function.Injective fun p : ℕ × ℕ × ℕ =>
      (![p.2.2 + p.2.1, p.2.2 + p.2.1 + p.1, p.2.2 + 2 * p.2.1 + p.1] : Z3) := by
    rintro ⟨a, b, c⟩ ⟨a', b', c'⟩; simp only [ext3, Matrix.cons_val, Prod.mk.injEq]; /-> a b c a' b' c' : ℕ  ⊢ ↑c + ↑b = ↑c' + ↑b' ∧ ↑c + ↑b + ↑a = ↑c' + ↑b' + ↑a' ∧ ↑c + 2 * ↑b + ↑a = ↑c' + 2 * ↑b' + ↑a' → a = a' ∧ b = b' ∧ c = c' -/ omega
  have e (g : Den) (a b c : ℕ) : at3 g ![c + b, c + b + a, c + 2 * b + a] = atW g a b c := by
    simp only [at3, atW, Matrix.cons_val]; /-> ⊢ g (↑c + ↑b + ↑a + (↑c + 2 * ↑b + ↑a) - (↑c + ↑b)) (↑c + ↑b + (↑c + 2 * ↑b + ↑a) - (↑c + ↑b + ↑a)) (↑c + ↑b + (↑c + ↑b + ↑a) - (↑c + 2 * ↑b + ↑a)) = g ↑(c + 2 * b + 2 * a) ↑(c + 2 * b) ↑c -/ congr 1 <;> omega
  rw [h.fold, Tot, ← inj.tsum_eq]
  --> ⊢ ∑' (c : ℕ × ℕ × ℕ), at3 (fun x y z => ↑(wt x y z) * f x y z) ![↑c.2.2 + ↑c.2.1, ↑c.2.2 + ↑c.2.1 + ↑c.1, ↑c.2.2 + 2 * ↑c.2.1 + ↑c.1] = …
  · simp only [← sum_product', e]
    --> ⊢ ∑' (c : ℕ × ℕ × ℕ), atW … c.1 c.2.1 c.2.2 = ∑ x ∈ range A ×ˢ range B ×ˢ range C, ↑(atW wt x.1 x.2.1 x.2.2) * atW f x.1 x.2.1 x.2.2
    refine tsum_eq_sum ?_
    --> ⊢ ∀ b ∉ range A ×ˢ range B ×ˢ range C, atW (fun x y z => ↑(wt x y z) * f x y z) b.1 b.2.1 b.2.2 = 0
    rintro ⟨a, b, c⟩ hp
    --> a b c : ℕ;  hp : (a, b, c) ∉ range A ×ˢ range B ×ˢ range C
    --> ⊢ atW (fun x y z => ↑(wt x y z) * f x y z) (a, b, c).1 (a, b, c).2.1 (a, b, c).2.2 = 0
    simp only [mem_product, mem_range] at hp
    --> hp : ¬(a < A ∧ b < B ∧ c < C)
    exact mul_eq_zero_of_right _ (h.supp _ _ _ fun hn => by have := hn.1; dsimp only at this; /-> hn : Near r ↑((a, b, c).2.2 + 2 * (a, b, c).2.1 + 2 * (a, b, c).1) ↑((a, b, c).2.2 + 2 * (a, b, c).2.1) ↑(a, b, c).2.2;  this : (↑(c + 2 * b + 2 * a)).natAbs ≤ 3 * r  ⊢ False -/ omega)
  --> ⊢ Function.support (at3 fun x y z => ↑(wt x y z) * f x y z) ⊆ Set.range fun p => ![↑p.2.2 + ↑p.2.1, ↑p.2.2 + ↑p.2.1 + ↑p.1, ↑p.2.2 + 2 * ↑p.2.1 + ↑p.1]
  · intro m hm
    --> m : Fin (Nat.succ 2) → ℤ;  hm : m ∈ Function.support (at3 fun x y z => ↑(wt x y z) * f x y z)
    --> ⊢ m ∈ Set.range fun p => ![↑p.2.2 + ↑p.2.1, ↑p.2.2 + ↑p.2.1 + ↑p.1, ↑p.2.2 + 2 * ↑p.2.1 + ↑p.1]
    have h0 := Nat.cast_ne_zero.1 (left_ne_zero_of_mul hm)
    --> h0 : wt (m 1 + m 2 - m 0) (m 0 + m 2 - m 1) (m 0 + m 1 - m 2) ≠ 0
    have h1 := right_ne_zero_of_mul h0
    --> h1 : order (m 1 + m 2 - m 0) (m 0 + m 2 - m 1) (m 0 + m 1 - m 2) ≠ 0
    have h2 := right_ne_zero_of_mul (left_ne_zero_of_mul h0)
    --> h2 : half (m 0 + m 1 - m 2) ≠ 0
    refine ⟨((m 1 - m 0).toNat, (m 2 - m 1).toNat, (m 0 + m 1 - m 2).toNat), ?_⟩
    --> ⊢ (fun p => …) ((m 1 - m 0).toNat, (m 2 - m 1).toNat, (m 0 + m 1 - m 2).toNat) = m
    simp only [ext3, Matrix.cons_val]
    --> ⊢ ↑(m 0 + m 1 - m 2).toNat + ↑(m 2 - m 1).toNat = m 0 ∧ ↑(m 0 + m 1 - m 2).toNat + ↑(m 2 - m 1).toNat + ↑(m 1 - m 0).toNat = m 1 ∧ ↑(m 0 + m 1 - m 2).toNat + 2 * ↑(m 2 - m 1).toNat + ↑(m 1 - m 0).toNat = m 2
    unfold order at h1; unfold half at h2
    --> h1 : (if m 0 + m 2 - m 1 < m 1 + m 2 - m 0 then if m 0 + m 1 - m 2 < m 0 + m 2 - m 1 then 6 else if m 0 + m 1 - m 2 = m 0 + m 2 - m 1 then 3 else 0 else if m 0 + m 2 - m 1 = m 1 + m 2 - m 0 then if m 0 + m 1 - m 2 < m 0 + m 2 - m 1 then 3 else if m 0 + m 1 - m 2 = m 0 + m 2 - m 1 then 1 else 0 else 0) ≠ 0
    --> h2 : (if 0 < m 0 + m 1 - m 2 then 2 else if m 0 + m 1 - m 2 = 0 then 1 else 0) ≠ 0
    split_ifs at h1 h2 <;> omega

/-- Multiplication by a function of the kinetic energy. -/
def radial (φ : ℝ → ℝ) (F : Fld) : Fld := fun x y z => φ (unit * ((x : ℝ) ^ 2 + (y : ℝ) ^ 2 + (z : ℝ) ^ 2)) * F x y z
def sq2 (φ : ℝ → ℝ) (F : Fld) : Den := d2 (radial φ F) (radial φ F)
def sq6 (φ : ℝ → ℝ) (F : Fld) : Den := d6 (radial φ F) (radial φ F)

lemma Supp.radial (h : Supp r F) (φ : ℝ → ℝ) : Supp r (radial φ F) := fun x y z hn => mul_eq_zero_of_right _ (h x y z hn)
lemma Scal.good (h : Scal F) (hs : Supp r F) (φ : ℝ → ℝ) : Good r (sq2 φ F) := by
  have k : Scal (radial φ F) := ⟨fun x y z => by simp only [radial, h.xy x y z]; /-> x y z : ℤ  ⊢ ↑(φ (unit * (↑y ^ 2 + ↑x ^ 2 + ↑z ^ 2))) * F x y z = ↑(φ (unit * (↑x ^ 2 + ↑y ^ 2 + ↑z ^ 2))) * F x y z -/ ring_nf,
    fun x y z => by simp only [radial, h.yz x y z]; ring_nf, fun x y z => by simp [radial, h.nx]⟩
  exact good2 k k (hs.radial φ)
lemma Vect.good (h : Vect F) (hs : Supp r F) (φ : ℝ → ℝ) : Good r (sq6 φ F) := by
  have k : Vect (radial φ F) := ⟨fun x y z => by simp only [radial, h.yz x y z]; /-> x y z : ℤ  ⊢ ↑(φ (unit * (↑x ^ 2 + ↑z ^ 2 + ↑y ^ 2))) * F x y z = ↑(φ (unit * (↑x ^ 2 + ↑y ^ 2 + ↑z ^ 2))) * F x y z -/ ring_nf,
    fun x y z => by simp [radial, h.nx], fun x y z => by simp [radial, h.ny]⟩
  exact good6 k k (hs.radial φ)
lemma cyc_radial (φ : ℝ → ℝ) (F : Fld) : cyc (radial φ F) = radial φ (cyc F) := by
  ext x y z; simp only [cyc, radial]; /-> x y z : ℤ  ⊢ ↑(φ (unit * (↑y ^ 2 + ↑z ^ 2 + ↑x ^ 2))) * F y z x = ↑(φ (unit * (↑x ^ 2 + ↑y ^ 2 + ↑z ^ 2))) * F y z x -/ ring_nf
lemma Tot_cyc (φ : ℝ → ℝ) (F : Fld) : Tot (sq2 φ (cyc F)) = Tot (sq2 φ F) := by
  obtain ⟨e, he⟩ : ∃ e : Z3 ≃ Z3, ∀ m, e m = ![m 1, m 2, m 0] :=
    ⟨⟨fun m => ![m 1, m 2, m 0], fun m => ![m 2, m 0, m 1], fun m => by simp [ext3], fun m => by simp [ext3]⟩, fun _ => rfl⟩
  refine Eq.trans (tsum_congr fun m => ?_) (e.tsum_eq _)
  --> m : Z3  ⊢ at3 (sq2 φ (cyc F)) m = at3 (sq2 φ F) (e m)
  simp only [sq2, ← cyc_radial, at3, d2, cyc, he, Matrix.cons_val, add_comm (m 2) (m 0), add_comm (m 1) (m 0)]
lemma Tot_sq6 (h : Supp r F) (φ : ℝ → ℝ) : Tot (sq6 φ F) = 3 * Tot (sq2 φ F) := by
  rw [sq6, Tot_d6 (h.radial φ), cyc_radial, cyc_radial, ← sq2, ← sq2, ← sq2, Tot_cyc φ (cyc F), Tot_cyc]; /-> ⊢ Tot (sq2 φ F) + Tot (sq2 φ F) + Tot (sq2 φ F) = 3 * Tot (sq2 φ F) -/ ring

/-- The correction is the residual divided by the kinetic energy plus 2. -/
lemma Rep.tame {u : Wave} {a E ρ δ : ℝ} (h : Rep u F a) (h1 : total + E ≤ 3) (h2 : 0 ≤ E + 2) (ρ0 : 0 ≤ ρ) (δ0 : 0 ≤ δ)
    (hρ : a ^ 2 * Tot (sq2 (fun _ => 1) F) ≤ ρ ^ 2) (hδ : a ^ 2 * Tot (sq2 (fun t => (t + 2)⁻¹) F) ≤ δ ^ 2) :
    Tame (sh (Ham kin) E) ρ δ u := by
  have k1 : Rep u (radial (fun _ => 1) F) a := fun m => by simp [h m, at3, radial]
  --> k1 : Rep u (radial (fun x => 1) F) a
  obtain ⟨d, hd⟩ : ∃ d : Wave, ∀ m, d m = ((kin m + 2)⁻¹ : ℝ) * u m := ⟨mulR _ u, mulR_apply _ u⟩
  have k2 : Rep d (radial (fun t => (t + 2)⁻¹) F) a := fun m => by
    --> m : Fin 3 → ℤ  ⊢ d m = ↑a * phase (m 0 + m 1 + m 2) * at3 (radial (fun t => (t + 2)⁻¹) F) m
    simp only [hd, h m, at3, radial, kin, shell]; push_cast; /-> ⊢ (↑unit * ((↑(m 1) + ↑(m 2) - ↑(m 0)) ^ 2 + (↑(m 0) + ↑(m 2) - ↑(m 1)) ^ 2 + (↑(m 0) + ↑(m 1) - ↑(m 2)) ^ 2) + 2)⁻¹ * (↑a * phase (m 0 + m 1 + m 2) * F (m 1 + m 2 - m 0) (m 0 + m 2 - m 1) (m 0 + m 1 - m 2)) = ↑a * phase (m 0 + m 1 + m 2) * ((↑unit * ((↑(m 1) + ↑(m 2) - ↑(m 0)) ^ 2 + (↑(m 0) + ↑(m 2) - ↑(m 1)) ^ 2 + (↑(m 0) + ↑(m 1) - ↑(m 2)) ^ 2) + 2)⁻¹ * F (m 1 + m 2 - m 0) (m 0 + m 2 - m 1) (m 0 + m 1 - m 2)) -/ ring
  have k3 : ‖d‖ ≤ δ := le_of_sq_le_sq (by rwa [← dot_self, k2.dot k2]) δ0
  refine ⟨le_of_sq_le_sq (by rwa [← dot_self, k1.dot k1]) ρ0, d, k3, ?_⟩
  --> ⊢ ‖u - (sh (Ham kin) E) d‖ ≤ 5 * δ
  rw [show u - sh (Ham kin) E d = ((E + 2 : ℝ) : ℂ) • d - Vop d by
    ext m
    --> m : Fin 3 → ℤ  ⊢ (u - (sh (Ham kin) E) d) m = (↑(E + 2) • d - Vop d) m
    have : u m = (kin m + 2 : ℝ) * d m := by
      rw [hd, ← mul_assoc, ← Complex.ofReal_mul, mul_inv_cancel₀ (by linarith [kin_nonneg m])]; /-> ⊢ u m = ↑1 * u m -/ simp
    simp [sh_Ham, Ham_apply, this]; /-> ⊢ (↑(kin m) + 2) * d m - ((↑(kin m) - ↑E) * d m + (Vop d) m) = (↑E + 2) * d m - (Vop d) m -/ ring]
  --> ⊢ ‖↑(E + 2) • d - Vop d‖ ≤ 5 * δ
  refine (norm_sub_le_of_le (norm_rsmul_le (abs_of_nonneg h2).le le_rfl) (norm_Vop d)).trans ?_
  --> ⊢ (E + 2) * ‖d‖ + total * ‖d‖ ≤ 5 * δ
  linarith [mul_le_mul_of_nonneg_right h1 (norm_nonneg d)]

/-- A trial function with its first derivative in `kₓ` and its Laplacian in `k`, and their parameters. -/
structure Trial where
  (F0 F1 F2 : Fld) (r : ℕ) (E c μ : ℝ)
  (h0 : Scal F0) (h1 : Vect F1) (h2 : Scal F2) (s0 : Supp r F0) (s1 : Supp r F1) (s2 : Supp r F2)

namespace Trial
variable (T : Trial)

def R0 : Fld := Op T.E T.F0
def R1 : Fld := fun x y z => Op T.E T.F1 x y z + (T.c * x : ℝ) * T.F0 x y z
def R2 : Fld := fun x y z => Op T.E T.F2 x y z +
  ((T.c * x : ℝ) * T.F1 x y z + (T.c * y : ℝ) * T.F1 y z x + (T.c * z : ℝ) * T.F1 z x y) - T.μ * T.F0 x y z
def action : Den := d2 T.F2 T.R0 + d6 T.F1 T.R1 + d2 T.F0 T.R2
def Small (φ : ℝ → ℝ) (b : ℝ) : Prop := Tot (sq2 φ T.R0) ≤ b ∧ Tot (sq2 φ T.R1) ≤ b ∧ Tot (sq2 φ T.R2) ≤ b

lemma g0 : Scal T.R0 := T.h0.op _
lemma g1 : Vect T.R1 where
  yz x y z := by simp only [R1, (T.h1.op T.E).yz x y z, T.h0.yz x y z]
  nx x y z := by simp [R1, (T.h1.op T.E).nx, T.h0.nx]; /-> ⊢ -(starRingEnd ℂ) (Op T.E T.F1 x y z) + -(↑T.c * ↑x * (starRingEnd ℂ) (T.F0 x y z)) = -(↑T.c * ↑x * (starRingEnd ℂ) (T.F0 x y z)) + -(starRingEnd ℂ) (Op T.E T.F1 x y z) -/ ring
  ny x y z := by simp [R1, (T.h1.op T.E).ny, T.h0.ny]
lemma g2 : Scal T.R2 where
  xy x y z := by
    --> ⊢ T.R2 y x z = T.R2 x y z
    simp only [R2, (T.h2.op T.E).xy x y z, T.h0.xy x y z, T.h1.yz x y z, T.h1.yz y z x, T.h1.yz z x y]; /-> ⊢ Op T.E T.F2 x y z + (↑(T.c * ↑y) * T.F1 y z x + ↑(T.c * ↑x) * T.F1 x y z + ↑(T.c * ↑z) * T.F1 z x y) - ↑T.μ * T.F0 x y z = Op T.E T.F2 x y z + (↑(T.c * ↑x) * T.F1 x y z + ↑(T.c * ↑y) * T.F1 y z x + ↑(T.c * ↑z) * T.F1 z x y) - ↑T.μ * T.F0 x y z -/ ring
  yz x y z := by
    --> ⊢ T.R2 x z y = T.R2 x y z
    simp only [R2, (T.h2.op T.E).yz x y z, T.h0.yz x y z, T.h1.yz x y z, T.h1.yz y z x, T.h1.yz z x y]; /-> ⊢ Op T.E T.F2 x y z + (↑(T.c * ↑x) * T.F1 x y z + ↑(T.c * ↑z) * T.F1 z x y + ↑(T.c * ↑y) * T.F1 y z x) - ↑T.μ * T.F0 x y z = Op T.E T.F2 x y z + (↑(T.c * ↑x) * T.F1 x y z + ↑(T.c * ↑y) * T.F1 y z x + ↑(T.c * ↑z) * T.F1 z x y) - ↑T.μ * T.F0 x y z -/ ring
  nx x y z := by simp [R2, (T.h2.op T.E).nx, T.h0.nx, T.h1.nx, T.h1.ny, T.h1.nz]
lemma t0 : Supp (T.r + 1) T.R0 := T.s0.op _
lemma t1 : Supp (T.r + 1) T.R1 := fun x y z h => by simp [R1, T.s1.op _ x y z h, T.s0.succ x y z h]
lemma t2 : Supp (T.r + 1) T.R2 := fun x y z h => by
  --> ⊢ T.R2 x y z = 0
  have a : T.F1 y z x = 0 := T.s1.succ.cyc x y z h
  have b : T.F1 z x y = 0 := T.s1.succ.cyc.cyc x y z h
  simp [R2, T.s2.op _ x y z h, T.s0.succ x y z h, T.s1.succ x y z h, a, b]
lemma good_action : Good (T.r + 1) T.action :=
  ((good2 T.h2 T.g0 T.s2.succ).add (good6 T.h1 T.g1 T.s1.succ)).add (good2 T.h0 T.g2 T.s0.succ)

theorem bounds {g δ ρ m s lo hi N A B : ℝ} (hN : Tot (d2 T.F0 T.F0) = N) (N0 : 0 < N) (g1 : g ≤ 1)
    (hl : Low (Ham kin) 4 (T.E - g)) (hh : High (Ham kin) (T.E + g)) (c1 : T.c ^ 2 ≤ (g / 10) ^ 2 * unit)
    (c2 : total + T.E ≤ 3) (c3 : T.c ^ 2 ≤ (1 / 2000) ^ 2 * unit) (c4 : 0 ≤ T.E + 2) (δ0 : 0 < δ)
    (δ1 : 1000000 * δ ≤ g) (ρ0 : 0 ≤ ρ) (ρ1 : ρ ≤ 200000 * δ) (hμ : |T.μ - 3 * m| ≤ δ) (hm : |m| ≤ g / 200)
    (n1 : 16 * Tot (d6 T.F1 T.F1) ≤ N) (n2 : 16 * Tot (d2 T.F2 T.F2) ≤ N)
    (hρ : T.Small (fun _ => 1) A) (hA : A ≤ ρ ^ 2 * N) (hδ : T.Small (fun t => (t + 2)⁻¹) B) (hB : B ≤ δ ^ 2 * N)
    (hS : |Tot (d6 T.F1 T.F1) + 2 * Tot (d2 T.F0 T.F2)| ≤ δ * N)
    (hF : |Tot T.action + (T.μ - 3 * m) * N| ≤ δ ^ 2 * N)
    (h : T.c * s = 2 * Real.pi / side) (s0 : 0 < s) (lo0 : 0 ≤ lo) (hi0 : 0 ≤ hi)
    (hlo : lo * (1 + 2 * s ^ 2 * (m + (10800 * δ ^ 2 / g + 1.7 * δ * ρ + 12 * δ ^ 2))) ≤ 1)
    (hhi : 1 < hi * (1 + 2 * s ^ 2 * (m - (10800 * δ ^ 2 / g + 1.7 * δ * ρ + 12 * δ ^ 2)))) : Claim lo ∧ ¬Claim hi := by
  obtain ⟨a, ha⟩ : ∃ a : ℝ, ∀ x, a ^ 2 * x = x / N := ⟨√N⁻¹, fun x => by rw [Real.sq_sqrt (by positivity)]; /-> x : ℝ  ⊢ N⁻¹ * x = x / N -/ ring⟩
  obtain ⟨ψ, hψ⟩ := T.s0.rep a
  --> ψ : Wave;  hψ : Rep ψ T.F0 a
  obtain ⟨ω, hω⟩ := T.s2.rep a
  --> ω : Wave;  hω : Rep ω T.F2 a
  obtain ⟨χ0, h0⟩ := T.s1.rep a
  --> χ0 : Wave;  h0 : Rep χ0 T.F1 a
  obtain ⟨χ1, h1⟩ := T.s1.cyc.rep a
  --> χ1 : Wave;  h1 : Rep χ1 (cyc T.F1) a
  obtain ⟨χ2, h2⟩ := T.s1.cyc.cyc.rep a
  --> χ2 : Wave;  h2 : Rep χ2 (cyc (cyc T.F1)) a
  have r0 : Rep (sh (Ham kin) T.E ψ) T.R0 a := hψ.op _
  have rx : Rep (sh (Ham kin) T.E χ0 + Mom T.c 0 ψ) T.R1 a := fun m => by
    --> hμ : |T.μ - 3 * m✝| ≤ δ;  hm : |m✝| ≤ g / 200;  hF : |Tot T.action + (T.μ - 3 * m✝) * N| ≤ δ ^ 2 * N
    --> hlo : lo * (1 + 2 * s ^ 2 * (m✝ + (10800 * δ ^ 2 / g + 1.7 * δ * ρ + 12 * δ ^ 2))) ≤ 1
    --> hhi : 1 < hi * (1 + 2 * s ^ 2 * (m✝ - (10800 * δ ^ 2 / g + 1.7 * δ * ρ + 12 * δ ^ 2)));  m : Fin 3 → ℤ
    --> ⊢ ((sh (Ham kin) T.E) χ0 + (Mom T.c 0) ψ) m = ↑a * phase (m 0 + m 1 + m 2) * at3 T.R1 m
    simp only [Finsupp.add_apply, h0.op T.E m, Mom, mulR_apply, hψ m, at3, R1, rec0]; /-> ⊢ ↑a * phase (m 0 + m 1 + m 2) * Op T.E T.F1 (m 1 + m 2 - m 0) (m 0 + m 2 - m 1) (m 0 + m 1 - m 2) + ↑(T.c * ↑(m 1 + m 2 - m 0)) * (↑a * phase (m 0 + m 1 + m 2) * T.F0 (m 1 + m 2 - m 0) (m 0 + m 2 - m 1) (m 0 + m 1 - m 2)) = ↑a * phase (m 0 + m 1 + m 2) * (Op T.E T.F1 (m 1 + m 2 - m 0) (m 0 + m 2 - m 1) (m 0 + m 1 - m 2) + ↑(T.c * ↑(m 1 + m 2 - m 0)) * T.F0 (m 1 + m 2 - m 0) (m 0 + m 2 - m 1) (m 0 + m 1 - m 2)) -/ ring
  have ry : Rep (sh (Ham kin) T.E χ1 + Mom T.c 1 ψ) (cyc T.R1) a := fun m => by
    --> hμ : |T.μ - 3 * m✝| ≤ δ;  hm : |m✝| ≤ g / 200;  hF : |Tot T.action + (T.μ - 3 * m✝) * N| ≤ δ ^ 2 * N
    --> hlo : lo * (1 + 2 * s ^ 2 * (m✝ + (10800 * δ ^ 2 / g + 1.7 * δ * ρ + 12 * δ ^ 2))) ≤ 1
    --> hhi : 1 < hi * (1 + 2 * s ^ 2 * (m✝ - (10800 * δ ^ 2 / g + 1.7 * δ * ρ + 12 * δ ^ 2)));  m : Fin 3 → ℤ
    --> ⊢ ((sh (Ham kin) T.E) χ1 + (Mom T.c 1) ψ) m = ↑a * phase (m 0 + m 1 + m 2) * at3 (cyc T.R1) m
    simp only [Finsupp.add_apply, h1.op T.E m, op_cyc, Mom, mulR_apply, hψ m, at3, R1, rec1, cyc,
      T.h0.cyc (m 1 + m 2 - m 0)]; /-> ⊢ ↑a * phase (m 0 + m 1 + m 2) * Op T.E T.F1 (m 0 + m 2 - m 1) (m 0 + m 1 - m 2) (m 1 + m 2 - m 0) + ↑(T.c * ↑(m 0 + m 2 - m 1)) * (↑a * phase (m 0 + m 1 + m 2) * T.F0 (m 1 + m 2 - m 0) (m 0 + m 2 - m 1) (m 0 + m 1 - m 2)) = ↑a * phase (m 0 + m 1 + m 2) * (Op T.E T.F1 (m 0 + m 2 - m 1) (m 0 + m 1 - m 2) (m 1 + m 2 - m 0) + ↑(T.c * ↑(m 0 + m 2 - m 1)) * T.F0 (m 1 + m 2 - m 0) (m 0 + m 2 - m 1) (m 0 + m 1 - m 2)) -/ ring
  have rz : Rep (sh (Ham kin) T.E χ2 + Mom T.c 2 ψ) (cyc (cyc T.R1)) a := fun m => by
    --> hμ : |T.μ - 3 * m✝| ≤ δ;  hm : |m✝| ≤ g / 200;  hF : |Tot T.action + (T.μ - 3 * m✝) * N| ≤ δ ^ 2 * N
    --> hlo : lo * (1 + 2 * s ^ 2 * (m✝ + (10800 * δ ^ 2 / g + 1.7 * δ * ρ + 12 * δ ^ 2))) ≤ 1
    --> hhi : 1 < hi * (1 + 2 * s ^ 2 * (m✝ - (10800 * δ ^ 2 / g + 1.7 * δ * ρ + 12 * δ ^ 2)));  m : Fin 3 → ℤ
    --> ⊢ ((sh (Ham kin) T.E) χ2 + (Mom T.c 2) ψ) m = ↑a * phase (m 0 + m 1 + m 2) * at3 (cyc (cyc T.R1)) m
    simp only [Finsupp.add_apply, h2.op T.E m, op_cyc, Mom, mulR_apply, hψ m, at3, R1, rec2, cyc,
      T.h0.cyc (m 1 + m 2 - m 0), T.h0.cyc (m 0 + m 2 - m 1)]; /-> ⊢ ↑a * phase (m 0 + m 1 + m 2) * Op T.E T.F1 (m 0 + m 1 - m 2) (m 1 + m 2 - m 0) (m 0 + m 2 - m 1) + ↑(T.c * ↑(m 0 + m 1 - m 2)) * (↑a * phase (m 0 + m 1 + m 2) * T.F0 (m 1 + m 2 - m 0) (m 0 + m 2 - m 1) (m 0 + m 1 - m 2)) = ↑a * phase (m 0 + m 1 + m 2) * (Op T.E T.F1 (m 0 + m 1 - m 2) (m 1 + m 2 - m 0) (m 0 + m 2 - m 1) + ↑(T.c * ↑(m 0 + m 1 - m 2)) * T.F0 (m 1 + m 2 - m 0) (m 0 + m 2 - m 1) (m 0 + m 1 - m 2)) -/ ring
  have r2 : Rep (sh (Ham kin) T.E ω + (Mom T.c 0 χ0 + Mom T.c 1 χ1 + Mom T.c 2 χ2) - (T.μ : ℂ) • ψ) T.R2 a := fun m => by
    --> hμ : |T.μ - 3 * m✝| ≤ δ;  hm : |m✝| ≤ g / 200;  hF : |Tot T.action + (T.μ - 3 * m✝) * N| ≤ δ ^ 2 * N
    --> hlo : lo * (1 + 2 * s ^ 2 * (m✝ + (10800 * δ ^ 2 / g + 1.7 * δ * ρ + 12 * δ ^ 2))) ≤ 1
    --> hhi : 1 < hi * (1 + 2 * s ^ 2 * (m✝ - (10800 * δ ^ 2 / g + 1.7 * δ * ρ + 12 * δ ^ 2)));  m : Fin 3 → ℤ
    --> ⊢ ((sh (Ham kin) T.E) ω + ((Mom T.c 0) χ0 + (Mom T.c 1) χ1 + (Mom T.c 2) χ2) - ↑T.μ • ψ) m = ↑a * phase (m 0 + m 1 + m 2) * at3 T.R2 m
    simp only [Finsupp.add_apply, Finsupp.sub_apply, Finsupp.smul_apply, smul_eq_mul, hω.op T.E m, Mom, mulR_apply,
      hψ m, h0 m, h1 m, h2 m, at3, R2, rec0, rec1, rec2, cyc]; ring
  have nn {u F} (h : Rep u F a) : 0 ≤ Tot (d2 F F) := tsum_nonneg fun m => add_nonneg (mul_self_nonneg _) (mul_self_nonneg _)
  have le {u F b} (h : Rep u F a) (b0 : 0 ≤ b) (hb : Tot (d2 F F) ≤ b ^ 2 * N) : ‖u‖ ≤ b :=
    le_of_sq_le_sq (by rwa [← dot_self, h.dot h, ha, div_le_iff₀ N0]) b0
  have tame {u F} (h : Rep u F a) (h1 : Tot (sq2 (fun _ => 1) F) ≤ A) (h2 : Tot (sq2 (fun t => (t + 2)⁻¹) F) ≤ B) :=
    h.tame c2 c4 ρ0 δ0.le (by rw [ha, div_le_iff₀ N0]; exact h1.trans hA) (by rw [ha, div_le_iff₀ N0]; /-> u : Wave;  F : Fld;  h : Rep u F a;  h1 : Tot (sq2 (fun x => 1) F) ≤ A;  h2 : Tot (sq2 (fun t => (t + 2)⁻¹) F) ≤ B  ⊢ Tot (sq2 (fun t => (t + 2)⁻¹) F) ≤ δ ^ 2 * N -/ exact h2.trans hB)
  --> tame : ∀ {u : Wave} {F : Fld}, Rep u F a → Tot (sq2 (fun x => 1) F) ≤ A → Tot (sq2 (fun t => (t + 2)⁻¹) F) ≤ B → Tame (sh (Ham kin) T.E) ρ δ u
  have cy {φ F b} (h : Tot (sq2 φ F) ≤ b) : Tot (sq2 φ (cyc F)) ≤ b := (Tot_cyc φ F).trans_le h
  rw [action, Tot_add ((T.s2.d2 _).add (good6 T.h1 T.g1 T.s1).supp) (T.s0.d2 _),
    Tot_add (T.s2.d2 _) (good6 T.h1 T.g1 T.s1).supp] at hF
  --> hF : |Tot (d2 T.F2 T.R0) + Tot (d6 T.F1 T.R1) + Tot (d2 T.F0 T.R2) + (T.μ - 3 * m) * N| ≤ δ ^ 2 * N
  rw [Tot_d6 T.s1] at n1 hS hF
  --> n1 : 16 * (Tot (d2 T.F1 T.F1) + Tot (d2 (cyc T.F1) (cyc T.F1)) + Tot (d2 (cyc (cyc T.F1)) (cyc (cyc T.F1)))) ≤ N
  --> hS : |Tot (d2 T.F1 T.F1) + Tot (d2 (cyc T.F1) (cyc T.F1)) + Tot (d2 (cyc (cyc T.F1)) (cyc (cyc T.F1))) + 2 * Tot (d2 T.F0 T.F2)| ≤ δ * N
  --> hF : |Tot (d2 T.F2 T.R0) + (Tot (d2 T.F1 T.R1) + Tot (d2 (cyc T.F1) (cyc T.R1)) + Tot (d2 (cyc (cyc T.F1)) (cyc (cyc T.R1)))) + Tot (d2 T.F0 T.R2) + (T.μ - 3 * m) * N| ≤ δ ^ 2 * N
  have := nn h0; have := nn h1; have := nn h2
  --> this✝¹ : 0 ≤ Tot (d2 T.F1 T.F1);  this✝ : 0 ≤ Tot (d2 (cyc T.F1) (cyc T.F1))
  --> this : 0 ≤ Tot (d2 (cyc (cyc T.F1)) (cyc (cyc T.F1)))
  have ab {x y b : ℝ} (h : |x| ≤ b * N) (e : y = x / N) : |y| ≤ b := by
    rwa [e, abs_div, abs_of_pos N0, div_le_iff₀ N0]
  refine claims h s0 (corrected (ψ := ψ) (ω := ω) (χ := ![χ0, χ1, χ2]) (symm_Ham kin) (fun i => symm_mulR _) g1 hl hh
    (Mom_bound c1 c2) (Mom_bound c3 c2) (solvable kin_nonneg) (ev_cycle _) (ev_flip _) δ0 δ1 ρ1 hμ hm ?_
    (all3.2 ⟨le h0 (by norm_num) (by linarith), le h1 (by norm_num) (by linarith), le h2 (by norm_num) (by linarith)⟩)
    (le hω (by norm_num) (by linarith)) (tame r0 hρ.1 hδ.1)
    (all3.2 ⟨tame rx hρ.2.1 hδ.2.1, tame ry (cy hρ.2.1) (cy hδ.2.1), tame rz (cy (cy hρ.2.1)) (cy (cy hδ.2.1))⟩)
    ?_ ?_ ?_) lo0 hi0 hlo hhi
  --> ⊢ ‖ψ‖ = 1
  · rw [← sq_eq_sq₀ (norm_nonneg _) zero_le_one, ← dot_self, hψ.dot hψ, ha, hN, div_self N0.ne', one_pow]
  --> ⊢ Tame (sh (Ham kin) T.E) ρ δ ((sh (Ham kin) T.E) ω + ∑ i, (Mom T.c i) (![χ0, χ1, χ2] i) - ↑T.μ • ψ)
  · rw [Fin.sum_univ_three]; /-> ⊢ Tame (sh (Ham kin) T.E) ρ δ ((sh (Ham kin) T.E) ω + ((Mom T.c 0) (![χ0, χ1, χ2] 0) + (Mom T.c 1) (![χ0, χ1, χ2] 1) + (Mom T.c 2) (![χ0, χ1, χ2] 2)) - ↑T.μ • ψ) -/ exact tame r2 hρ.2.2 hδ.2.2
  --> ⊢ |∑ i, dot (![χ0, χ1, χ2] i) (![χ0, χ1, χ2] i) + 2 * dot ψ ω| ≤ δ
  · refine ab hS ?_
    --> ⊢ … = (Tot (d2 T.F1 T.F1) + Tot (d2 (cyc T.F1) (cyc T.F1)) + Tot (d2 (cyc (cyc T.F1)) (cyc (cyc T.F1))) + 2 * Tot (d2 T.F0 T.F2)) / N
    simp only [Fin.sum_univ_three, Matrix.cons_val, h0.dot h0, h1.dot h1, h2.dot h2, hψ.dot hω, ha]; /-> ⊢ Tot (d2 T.F1 T.F1) / N + Tot (d2 (cyc T.F1) (cyc T.F1)) / N + … / N + 2 * (Tot (d2 T.F0 T.F2) / N) = (Tot (d2 T.F1 T.F1) + Tot (d2 (cyc T.F1) (cyc T.F1)) + Tot (d2 (cyc (cyc T.F1)) (cyc (cyc T.F1))) + 2 * Tot (d2 T.F0 T.F2)) / N -/ ring
  --> ⊢ |dot ω ((sh (Ham kin) T.E) ψ) + ∑ i, dot (![χ0, χ1, χ2] i) ((sh (Ham kin) T.E) (![χ0, χ1, χ2] i) + (Mom T.c i) ψ) + dot ψ ((sh (Ham kin) T.E) ω + ∑ i, (Mom T.c i) (![χ0, χ1, χ2] i) - ↑T.μ • ψ) + (T.μ - 3 * m)| ≤ δ ^ 2
  · refine ab hF ?_
    --> ⊢ … = (Tot (d2 T.F2 T.R0) + (Tot (d2 T.F1 T.R1) + Tot (d2 (cyc T.F1) (cyc T.R1)) + Tot (d2 (cyc (cyc T.F1)) (cyc (cyc T.R1)))) + Tot (d2 T.F0 T.R2) + (T.μ - 3 * m) * N) / N
    simp only [Fin.sum_univ_three, Matrix.cons_val, h0.dot rx, h1.dot ry, h2.dot rz, hψ.dot r2, hω.dot r0, ha]
    --> ⊢ Tot (d2 T.F2 T.R0) / N + (Tot (d2 T.F1 T.R1) / N + Tot (d2 (cyc T.F1) (cyc T.R1)) / N + … / N) + Tot (d2 T.F0 T.R2) / N + (T.μ - 3 * m) = (Tot (d2 T.F2 T.R0) + (Tot (d2 T.F1 T.R1) + Tot (d2 (cyc T.F1) (cyc T.R1)) + Tot (d2 (cyc (cyc T.F1)) (cyc (cyc T.R1)))) + Tot (d2 T.F0 T.R2) + (T.μ - 3 * m) * N) / N
    field_simp

end Trial
end
end Mass

/-! # What the numerical facts say -/
namespace Mass
noncomputable section
open ComplexConjugate Finset

/-! ## The parameters -/

lemma side_eq : Numerics.par_side = side := by norm_num [Numerics.par_side, side]
lemma v3_eq : Numerics.par_v3 = v3 := by norm_num [Numerics.par_v3, v3]
lemma v8_eq : Numerics.par_v8 = v8 := by norm_num [Numerics.par_v8, v8]
lemma v11_eq : Numerics.par_v11 = v11 := by norm_num [Numerics.par_v11, v11]
lemma w3_eq : Numerics.par_w3 = w3 := by norm_num [Numerics.par_w3, w3]
lemma w4_eq : Numerics.par_w4 = w4 := by norm_num [Numerics.par_w4, w4]
lemma w11_eq : Numerics.par_w11 = w11 := by norm_num [Numerics.par_w11, w11]
lemma coef_eq : Numerics.coef0 = Numerics.scale * ((v3 + w3) / 2) ∧ Numerics.coef1 = Numerics.scale * ((v3 - w3) / 2) ∧
    Numerics.coef2 = Numerics.scale * ((v11 + w11) / 2) ∧ Numerics.coef3 = Numerics.scale * ((v11 - w11) / 2) ∧
    Numerics.coef4 = Numerics.scale * v8 ∧ Numerics.coef5 = Numerics.scale * w4 := by
  norm_num [Numerics.coef0, Numerics.coef1, Numerics.coef2, Numerics.coef3, Numerics.coef4, Numerics.coef5,
    Numerics.scale, v3, v8, v11, w3, w4, w11]
lemma scale_pos : 0 < Numerics.scale := by norm_num [Numerics.scale]
lemma unit_eq : Numerics.unit = unit := by rw [Numerics.unit, side_eq, unit]

/-! ## The trial functions -/

def scalarF (f : ℕ) : Fld := fun x y z => ⟨Numerics.scalar f x.natAbs y.natAbs z.natAbs,
  (x.sign : ℝ) * y.sign * z.sign * Numerics.scalar (f + 1) x.natAbs y.natAbs z.natAbs⟩
def vectorF : Fld := fun x y z => ⟨(x.sign : ℝ) * Numerics.axial 2 x.natAbs y.natAbs z.natAbs,
  (y.sign : ℝ) * z.sign * Numerics.axial 3 x.natAbs y.natAbs z.natAbs⟩

lemma near_iff (r u v w : ℕ) : Numerics.near r u v w = 1 ↔ u ≤ 3 * r ∧ v ≤ 3 * r ∧ w ≤ 3 * r ∧ u + v + w ≤ 5 * r := by
  unfold Numerics.near; /-> ⊢ (if … then 1 else 0) = 1 ↔ u ≤ 3 * r ∧ v ≤ 3 * r ∧ w ≤ 3 * r ∧ u + v + w ≤ 5 * r -/ split_ifs with h <;> simp only [h, and_self]
lemma near_xy (r u v w : ℕ) : Numerics.near r v u w = 1 ↔ Numerics.near r u v w = 1 := by simp only [near_iff]; /-> ⊢ v ≤ 3 * r ∧ u ≤ 3 * r ∧ w ≤ 3 * r ∧ v + u + w ≤ 5 * r ↔ u ≤ 3 * r ∧ v ≤ 3 * r ∧ w ≤ 3 * r ∧ u + v + w ≤ 5 * r -/ omega
lemma near_yz (r u v w : ℕ) : Numerics.near r u w v = 1 ↔ Numerics.near r u v w = 1 := by simp only [near_iff]; /-> ⊢ u ≤ 3 * r ∧ w ≤ 3 * r ∧ v ≤ 3 * r ∧ u + w + v ≤ 5 * r ↔ u ≤ 3 * r ∧ v ≤ 3 * r ∧ w ≤ 3 * r ∧ u + v + w ≤ 5 * r -/ omega
lemma scalar_xy (f u v w : ℕ) : Numerics.scalar f v u w = Numerics.scalar f u v w := by
  simp only [Numerics.scalar, near_xy _ u v w, max_left_comm v u w, min_left_comm v u w, add_comm v u]
lemma scalar_yz (f u v w : ℕ) : Numerics.scalar f u w v = Numerics.scalar f u v w := by
  simp only [Numerics.scalar, near_yz _ u v w, max_comm w v, min_comm w v, add_right_comm u w v]
lemma axial_yz (f u v w : ℕ) : Numerics.axial f u w v = Numerics.axial f u v w := by
  simp only [Numerics.axial, near_yz _ u v w, max_comm w v, min_comm w v]

lemma scal_scalarF (f : ℕ) : Scal (scalarF f) where
  xy x y z := by simp only [scalarF, scalar_xy _ x.natAbs y.natAbs, mul_comm (y.sign : ℝ) x.sign]
  yz x y z := by simp only [scalarF, scalar_yz _ _ y.natAbs z.natAbs, mul_right_comm _ (z.sign : ℝ) y.sign]
  nx x y z := by simp [scalarF, Complex.ext_iff]
lemma supp_scalarF (f : ℕ) : Supp Numerics.reach (scalarF f) := fun x y z h => by
  --> ⊢ scalarF f x y z = 0
  simp only [scalarF, Numerics.scalar, if_neg (mt (near_iff _ _ _ _).1 h), mul_zero]; /-> ⊢ { re := 0, im := 0 } = 0 -/ rfl

def trial : Trial where
  F0 := scalarF 0
  F1 := vectorF
  F2 := scalarF 8
  r := Numerics.reach
  E := Numerics.level / Numerics.scale
  c := 1 / (32 * Numerics.scale)
  μ := Numerics.nu / Numerics.scale
  h0 := scal_scalarF _
  h1 := ⟨fun x y z => by simp only [vectorF, axial_yz _ _ y.natAbs z.natAbs, mul_comm (z.sign : ℝ) y.sign],
    fun x y z => by simp [vectorF, Complex.ext_iff], fun x y z => by simp [vectorF, Complex.ext_iff]⟩
  h2 := scal_scalarF _
  s0 := supp_scalarF _
  s1 x y z h := by simp only [vectorF, Numerics.axial, if_neg (mt (near_iff _ _ _ _).1 h), mul_zero]; rfl
  s2 := supp_scalarF _

lemma away_eq (x : ℕ) : Numerics.away x = ((x : ℤ) - 11).natAbs := by unfold Numerics.away; /-> ⊢ x - 11 + (11 - x) = (↑x - 11).natAbs -/ omega
lemma sign_eq (x : ℕ) : Numerics.sign x = ((x : ℤ) - 11).sign := by
  unfold Numerics.sign; split_ifs
  --> h✝ : 11 < x  ⊢ 1 = ↑(↑x - 11).sign
  · rw [Int.sign_eq_one_of_pos (by omega)]; /-> ⊢ 1 = ↑1 -/ simp
  --> h✝¹ : ¬11 < x;  h✝ : x < 11  ⊢ -1 = ↑(↑x - 11).sign
  · rw [Int.sign_eq_neg_one_of_neg (by omega)]; /-> ⊢ -1 = ↑(-1) -/ simp
  --> h✝¹ : ¬11 < x;  h✝ : ¬x < 11  ⊢ 0 = ↑(↑x - 11).sign
  · rw [show (x : ℤ) - 11 = 0 by omega]; /-> ⊢ 0 = ↑(Int.sign 0) -/ simp

/-- Components `f` and `g` of `field` are the real and imaginary parts of `F`. -/
def Reads (f g : ℕ) (F : Fld) : Prop := ∀ a b c : ℕ, (⟨Numerics.field f a b c, Numerics.field g a b c⟩ : ℂ) =
  F ((c + 2 * b + 2 * a : ℕ) - 11) ((c + 2 * b + 4 : ℕ) - 11) ((c + 8 : ℕ) - 11)

lemma reads : Reads 0 1 (scalarF 0) ∧ Reads 2 3 vectorF ∧ Reads 4 5 (cyc vectorF) ∧ Reads 6 7 (cyc (cyc vectorF)) ∧
    Reads 8 9 (scalarF 8) := by
  simp [Reads, Numerics.field, Numerics.even, Numerics.odd, away_eq, sign_eq, scalarF, vectorF, cyc]

lemma Reads.at {f g : ℕ} {F : Fld} (h : Reads f g F) {a b c : ℕ} {x y z : ℤ} (hx : (c + 2 * b + 2 * a : ℕ) = x)
    (hy : (c + 2 * b : ℕ) = y) (hz : c = z) (i j k : ℕ) :
    Numerics.field f (a + i) (b + j) (c + k) = (F (x + (k + 2 * j + 2 * i - 11)) (y + (k + 2 * j - 7)) (z + (k - 3))).re ∧
    Numerics.field g (a + i) (b + j) (c + k) = (F (x + (k + 2 * j + 2 * i - 11)) (y + (k + 2 * j - 7)) (z + (k - 3))).im :=
  Complex.ext_iff.1 ((h _ _ _).trans (by congr 1 <;> omega))

lemma diagonal_eq {a b c : ℕ} {x y z : ℤ} (hx : (c + 2 * b + 2 * a : ℕ) = x) (hy : (c + 2 * b : ℕ) = y) (hz : c = z) :
    Numerics.diagonal a b c = Numerics.scale * (unit * ((x : ℝ) ^ 2 + (y : ℝ) ^ 2 + (z : ℝ) ^ 2) - trial.E) := by
  have := scale_pos
  --> this : 0 < Numerics.scale
  simp only [Numerics.diagonal, Numerics.kappa, unit_eq, trial, ← hx, ← hy, ← hz]; push_cast; /-> ⊢ Numerics.scale * unit * ((↑c + 2 * ↑b + 2 * ↑a) ^ 2 + (↑c + 2 * ↑b) ^ 2 + ↑c ^ 2) - Numerics.level = Numerics.scale * (unit * ((↑c + 2 * ↑b + 2 * ↑a) ^ 2 + (↑c + 2 * ↑b) ^ 2 + ↑c ^ 2) - Numerics.level / Numerics.scale) -/ field_simp

lemma site_judge {a b c : ℕ} {x y z : ℤ} (hx : (c + 2 * b + 2 * a : ℕ) = x) (hy : (c + 2 * b : ℕ) = y) (hz : c = z) :
    Numerics.site a b c = Numerics.judge a b c Numerics.nu
      (trial.F0 x y z).re (trial.F0 x y z).im (trial.F1 x y z).re (trial.F1 x y z).im
      (cyc trial.F1 x y z).re (cyc trial.F1 x y z).im (cyc (cyc trial.F1) x y z).re (cyc (cyc trial.F1) x y z).im
      (trial.F2 x y z).re (trial.F2 x y z).im
      (Numerics.scale * (Op trial.E trial.F0 x y z).re) (Numerics.scale * (Op trial.E trial.F0 x y z).im)
      (Numerics.scale * (Op trial.E trial.F1 x y z).re) (Numerics.scale * (Op trial.E trial.F1 x y z).im)
      (Numerics.scale * (Op trial.E (cyc trial.F1) x y z).re) (Numerics.scale * (Op trial.E (cyc trial.F1) x y z).im)
      (Numerics.scale * (Op trial.E (cyc (cyc trial.F1)) x y z).re)
      (Numerics.scale * (Op trial.E (cyc (cyc trial.F1)) x y z).im)
      (Numerics.scale * (Op trial.E trial.F2 x y z).re) (Numerics.scale * (Op trial.E trial.F2 x y z).im) := by
  have hd := diagonal_eq hx hy hz
  --> hd : Numerics.diagonal a b c = Numerics.scale * (unit * (↑x ^ 2 + ↑y ^ 2 + ↑z ^ 2) - trial.E)
  have h1 (F : Fld) : let p x y z := (F x y z).re; let q x y z := (F x y z).im
      Numerics.scale * (Op trial.E F x y z).re = Numerics.act (Numerics.diagonal a b c) (p x y z) (S0 p x y z) (S1 p x y z)
        (S2 p x y z) (S3 p x y z) (S1 q x y z) (S0 q x y z) (S3 q x y z) (S2 q x y z) (S4 p x y z) (S5 p x y z) ∧
      Numerics.scale * (Op trial.E F x y z).im = Numerics.act (Numerics.diagonal a b c) (q x y z) (S0 q x y z) (S1 q x y z)
        (S2 q x y z) (S3 q x y z) (S0 p x y z) (S1 p x y z) (S2 p x y z) (S3 p x y z) (S4 q x y z) (S5 q x y z) := by
    simp only [Op, Numerics.act, hd, coef_eq, S0, S1, S2, S3, S4, S5, Complex.add_re, Complex.add_im, Complex.sub_re,
      Complex.sub_im, Complex.re_ofReal_mul, Complex.im_ofReal_mul, Complex.I_mul_re, Complex.I_mul_im]
    constructor <;> ring
  dsimp only at h1
  simp only [h1]
  obtain ⟨r0, r1, r2, r3, r4⟩ := reads
  --> r0 : Reads 0 1 (scalarF 0);  r1 : Reads 2 3 vectorF;  r2 : Reads 4 5 (cyc vectorF)
  --> r3 : Reads 6 7 (cyc (cyc vectorF));  r4 : Reads 8 9 (scalarF 8)  ⊢ (long)
  simp only [Numerics.site, r0.at hx hy hz, r1.at hx hy hz, r2.at hx hy hz, r3.at hx hy hz, r4.at hx hy hz]
  simp only [add_sub_cancel_right, Nat.cast_ofNat, Nat.cast_zero, Nat.cast_one, Int.reduceMul, Int.reduceAdd, Int.reduceSub,
    add_zero, ← sub_eq_add_neg, S0, S1, S2, S3, S4, S5, trial]

/-- Multiplying by `φ` turns a residual that passes the test into one of at most `B`. -/
def Damps (φ : ℝ → ℝ) (B : ℝ) : Prop :=
  ∀ t q, 0 ≤ t → |q| ≤ Numerics.tolerance / Numerics.scale → |q| ≤ t + 2 → |φ t * q| ≤ B

lemma site_eq {a b c : ℕ} (h : Numerics.site a b c < Numerics.marker) :
    Numerics.site a b c = Numerics.scale * atW trial.action a b c ∧ ∀ φ B, Damps φ B →
      atW (sq2 φ trial.R0) a b c ≤ 2 * B ^ 2 ∧ atW (sq6 φ trial.R1) a b c ≤ 6 * B ^ 2 ∧
        atW (sq2 φ trial.R2) a b c ≤ 2 * B ^ 2 := by
  have s0 := scale_pos
  --> s0 : 0 < Numerics.scale
  have hc : trial.c = 1 / (32 * Numerics.scale) := rfl
  have hμ : trial.μ = Numerics.nu / Numerics.scale := rfl
  have hE : Numerics.scale * trial.E = Numerics.level := mul_div_cancel₀ _ s0.ne'
  rw [site_judge rfl rfl rfl] at h ⊢
  simp only [Numerics.judge, diagonal_eq rfl rfl rfl, atW, op_cyc, ← Int.cast_natCast (R := ℝ)] at h ⊢
  generalize trial = T at *
  --> T : Trial;  hc : T.c = 1 / (32 * Numerics.scale);  hμ : T.μ = Numerics.nu / Numerics.scale
  --> hE : Numerics.scale * T.E = Numerics.level  ⊢ (long)
  generalize ((c + 2 * b + 2 * a : ℕ) : ℤ) = x, ((c + 2 * b : ℕ) : ℤ) = y, (c : ℤ) = z at *
  --> x y z : ℤ  ⊢ (long)
  have tp : 0 ≤ unit * ((x : ℝ) ^ 2 + (y : ℝ) ^ 2 + (z : ℝ) ^ 2) := mul_nonneg unit_nonneg (by positivity)
  simp only [Trial.action, sq2, sq6, d6, cyc_radial, Pi.add_apply, d2, radial, Complex.re_ofReal_mul, Complex.im_ofReal_mul]
  generalize unit * ((x : ℝ) ^ 2 + (y : ℝ) ^ 2 + (z : ℝ) ^ 2) = t at *
  --> t : ℝ;  tp : 0 ≤ t  ⊢ (long)
  have k {φ B} (hφ : Damps φ B) {p q : ℝ}
      (h : |p| ≤ min Numerics.tolerance (Numerics.scale * (t - T.E) + Numerics.level + 2 * Numerics.scale))
      (e : p = Numerics.scale * q) : φ t * q * (φ t * q) ≤ B ^ 2 := by
    rw [e, abs_mul, abs_of_pos s0, le_min_iff] at h
    --> h : Numerics.scale * |q| ≤ Numerics.tolerance ∧ Numerics.scale * |q| ≤ … + 2 * Numerics.scale
    rw [← sq, ← sq_abs]
    --> ⊢ |φ t * q| ^ 2 ≤ B ^ 2
    exact pow_le_pow_left₀ (abs_nonneg _)
      (hφ t q tp ((le_div_iff₀' s0).2 h.1) (le_of_mul_le_mul_left (by linarith only [h.2, hE]) s0)) 2
  split_ifs at h ⊢ with ht
  swap; /-> h : Numerics.marker < Numerics.marker  ⊢ (long) -/ exact absurd h (lt_irrefl _)
  obtain ⟨t0, t1, t2, t3, t4, t5, t6, t7, t8, t9⟩ := ht
  --> t0 : |Numerics.scale * (Op T.E T.F0 x y z).re| ≤ min Numerics.tolerance (Numerics.scale * (t - T.E) + Numerics.level + 2 * Numerics.scale)
  --> t1 : |Numerics.scale * (Op T.E T.F0 x y z).im| ≤ min Numerics.tolerance (Numerics.scale * (t - T.E) + Numerics.level + 2 * Numerics.scale)
  --> t2 : |Numerics.scale * (Op T.E T.F1 x y z).re + ↑x / 32 * (T.F0 x y z).re| ≤ min Numerics.tolerance (Numerics.scale * (t - T.E) + Numerics.level + 2 * Numerics.scale)
  --> t3 : |Numerics.scale * (Op T.E T.F1 x y z).im + ↑x / 32 * (T.F0 x y z).im| ≤ min Numerics.tolerance (Numerics.scale * (t - T.E) + Numerics.level + 2 * Numerics.scale)
  --> t4 : |Numerics.scale * (cyc (Op T.E T.F1) x y z).re + ↑y / 32 * (T.F0 x y z).re| ≤ min Numerics.tolerance (Numerics.scale * (t - T.E) + Numerics.level + 2 * Numerics.scale)
  --> t5 : |Numerics.scale * (cyc (Op T.E T.F1) x y z).im + ↑y / 32 * (T.F0 x y z).im| ≤ min Numerics.tolerance (Numerics.scale * (t - T.E) + Numerics.level + 2 * Numerics.scale)
  --> t6 : |Numerics.scale * (cyc (cyc (Op T.E T.F1)) x y z).re + ↑z / 32 * (T.F0 x y z).re| ≤ min Numerics.tolerance (Numerics.scale * (t - T.E) + Numerics.level + 2 * Numerics.scale)
  --> t7 : |Numerics.scale * (cyc (cyc (Op T.E T.F1)) x y z).im + ↑z / 32 * (T.F0 x y z).im| ≤ min Numerics.tolerance (Numerics.scale * (t - T.E) + Numerics.level + 2 * Numerics.scale)
  --> t8 : |Numerics.scale * (Op T.E T.F2 x y z).re + (↑x / 32 * (T.F1 x y z).re + ↑y / 32 * (cyc T.F1 x y z).re + ↑z / 32 * (cyc (cyc T.F1) x y z).re) - Numerics.nu * (T.F0 x y z).re| ≤ min Numerics.tolerance (Numerics.scale * (t - T.E) + Numerics.level + 2 * Numerics.scale)
  --> t9 : |Numerics.scale * (Op T.E T.F2 x y z).im + (↑x / 32 * (T.F1 x y z).im + ↑y / 32 * (cyc T.F1 x y z).im + ↑z / 32 * (cyc (cyc T.F1) x y z).im) - Numerics.nu * (T.F0 x y z).im| ≤ min Numerics.tolerance (Numerics.scale * (t - T.E) + Numerics.level + 2 * Numerics.scale)
  --> ⊢ (long)
  refine ⟨?_, fun φ B d => ⟨(add_le_add (k d t0 ?_) (k d t1 ?_)).trans_eq (by ring),
    (add_le_add (add_le_add (add_le_add (k d t2 ?_) (k d t3 ?_)) (add_le_add (k d t4 ?_) (k d t5 ?_)))
      (add_le_add (k d t6 ?_) (k d t7 ?_))).trans_eq (by ring), (add_le_add (k d t8 ?_) (k d t9 ?_)).trans_eq (by ring)⟩⟩ <;>
  simp only [cyc, Trial.R0, Trial.R1, Trial.R2, Complex.add_re, Complex.add_im, Complex.sub_re, Complex.sub_im,
    Complex.re_ofReal_mul, Complex.im_ofReal_mul, hc, hμ, T.h0.cyc x y z, T.h0.cyc y z x] <;> field_simp
  ring

/-! ## The sums over the lattice -/

def cell (n : ℕ) (f : ℕ → ℕ → ℕ → ℝ) : ℝ :=
  ∑ i ∈ range Numerics.size, ∑ j ∈ range Numerics.size, ∑ k ∈ range (2 * Numerics.size),
    f (n / Numerics.blocks / Numerics.blocks * Numerics.size + i) (n / Numerics.blocks % Numerics.blocks * Numerics.size + j)
      (n % Numerics.blocks * (2 * Numerics.size) + k)
def whole (f : ℕ → ℕ → ℕ → ℝ) : ℝ :=
  ∑ a ∈ range (Numerics.blocks * Numerics.size), ∑ b ∈ range (Numerics.blocks * Numerics.size),
    ∑ c ∈ range (Numerics.blocks * (2 * Numerics.size)), f a b c
def bad (a b c : ℕ) : ℕ := if Numerics.live a b c = 1 ∧ Numerics.marker ≤ Numerics.site a b c then 2 else 0

lemma sum_blocks {M : Type} [AddCommMonoid M] (p s : ℕ) (f : ℕ → M) :
    ∑ n ∈ range (p * s), f n = ∑ a ∈ range p, ∑ i ∈ range s, f (a * s + i) := by
  induction p with
  | zero => simp
  | succ p ih => rw [Nat.succ_mul, sum_range_add, ih, sum_range_succ]
lemma sum_divmod {M : Type} [AddCommMonoid M] (p s : ℕ) (f : ℕ → ℕ → M) :
    ∑ n ∈ range (p * s), f (n / s) (n % s) = ∑ a ∈ range p, ∑ i ∈ range s, f a i := by
  rw [sum_blocks]
  refine sum_congr rfl fun a _ => sum_congr rfl fun i hi => ?_
  have hi := mem_range.1 hi
  rw [Nat.mul_add_mod_of_lt hi, add_comm, Nat.add_mul_div_right _ _ (by omega), Nat.div_eq_of_lt hi, zero_add]

lemma sum_cell (f : ℕ → ℕ → ℕ → ℝ) : ∑ n ∈ range (Numerics.blocks * Numerics.blocks * Numerics.blocks), cell n f = whole f := by
  unfold cell whole
  generalize 2 * Numerics.size = t
  --> t : ℕ
  --> ⊢ ∑ n ∈ …, ∑ i ∈ range Numerics.size, ∑ j ∈ range Numerics.size, ∑ k ∈ range t, f (n / Numerics.blocks / Numerics.blocks * Numerics.size + i) (n / Numerics.blocks % Numerics.blocks * Numerics.size + j) (n % Numerics.blocks * t + k) = ∑ a ∈ range (Numerics.blocks * Numerics.size), ∑ b ∈ range (Numerics.blocks * Numerics.size), ∑ c ∈ range (Numerics.blocks * t), f a b c
  generalize Numerics.blocks = p, Numerics.size = s
  --> p s : ℕ
  --> ⊢ ∑ n ∈ range (p * p * p), ∑ i ∈ range s, ∑ j ∈ range s, ∑ k ∈ range t, f (n / p / p * s + i) (n / p % p * s + j) (n % p * t + k) = ∑ a ∈ range (p * s), ∑ b ∈ range (p * s), ∑ c ∈ range (p * t), f a b c
  rw [sum_divmod _ _ fun n c => ∑ i ∈ range s, ∑ j ∈ range s, ∑ k ∈ range t, f (n / p * s + i) (n % p * s + j) (c * t + k),
    sum_divmod _ _ fun a b => ∑ c ∈ range p, ∑ i ∈ range s, ∑ j ∈ range s, ∑ k ∈ range t, f (a * s + i) (b * s + j) (c * t + k)]
  --> ⊢ ∑ a ∈ range p, ∑ i ∈ range p, ∑ c ∈ range p, ∑ i_1 ∈ range s, ∑ j ∈ range s, ∑ k ∈ range t, f (a * s + i_1) (i * s + j) (c * t + k) = …
  simp only [sum_blocks]
  --> ⊢ … = ∑ a ∈ range p, ∑ i ∈ range s, ∑ a_1 ∈ range p, ∑ i_1 ∈ range s, ∑ a_2 ∈ range p, ∑ i_2 ∈ range t, f (a * s + i) (a_1 * s + i_1) (a_2 * t + i_2)
  refine sum_congr rfl fun a _ => Eq.trans (sum_congr rfl fun b _ => ?_) sum_comm
  --> a : ℕ;  x✝¹ : a ∈ range p;  b : ℕ;  x✝ : b ∈ range p
  --> ⊢ ∑ c ∈ range p, ∑ i ∈ range s, ∑ j ∈ range s, ∑ k ∈ range t, f (a * s + i) (b * s + j) (c * t + k) = ∑ y ∈ range s, ∑ i ∈ range s, ∑ a_1 ∈ range p, ∑ i_1 ∈ range t, f (a * s + y) (b * s + i) (a_1 * t + i_1)
  exact sum_comm.trans (sum_congr rfl fun i _ => sum_comm)

lemma defect_eq (N : ℕ) : Numerics.defect N = ∑ n ∈ range N, (cell n (fun a b c => bad a b c) +
    ∑ t ∈ range 6, |cell n (Numerics.summand t) - Numerics.big (4 + 6 * n + t)|) := by
  have hb (n a b c : ℕ) : Numerics.block n a b c =
      (∑ i ∈ range Numerics.size, ∑ j ∈ range Numerics.size, ∑ k ∈ range (2 * Numerics.size), bad (a + i) (b + j) (c + k) : ℕ) +
      ∑ t ∈ range 6, |∑ i ∈ range Numerics.size, ∑ j ∈ range Numerics.size, ∑ k ∈ range (2 * Numerics.size),
        Numerics.summand t (a + i) (b + j) (c + k) - Numerics.big (4 + 6 * n + t)| := by
    unfold Numerics.block
    extract_lets X value Y part bd
    --> X : ℕ → ℕ → ℕ → ℕ → ℝ;  value Y : ℕ → ℕ → ℕ → ℝ;  part : ℕ → ℝ;  bd : ℕ
    --> ⊢ ↑bd + ∑ t ∈ range 6, |part t - Numerics.big (4 + 6 * n + t)| = …
    have hY {i j k} (h : Numerics.live (a + i) (b + j) (c + k) = 1) : Y i j k = Numerics.site (a + i) (b + j) (c + k) := by
      simp only [Y, if_pos h, value, X, Numerics.site, Nat.add_assoc]
    refine congrArg₂ _ (congrArg _ ?_) (sum_congr rfl fun t _ => congrArg _ (congrArg₂ _ ?_ rfl)) <;>
      refine sum_congr rfl fun i _ => sum_congr rfl fun j _ => sum_congr rfl fun k _ => ?_
    --> i : ℕ;  x✝² : i ∈ range Numerics.size;  j : ℕ;  x✝¹ : j ∈ range Numerics.size;  k : ℕ
    --> x✝ : k ∈ range (2 * Numerics.size)
    --> ⊢ (if Numerics.live (a + i) (b + j) (c + k) = 1 ∧ Numerics.marker ≤ Y i j k then 2 else 0) = bad (a + i) (b + j) (c + k)
    · exact if_congr (and_congr_right fun h => by rw [hY h]) rfl rfl
    --> t : ℕ;  x✝³ : t ∈ range 6;  i : ℕ;  x✝² : i ∈ range Numerics.size;  j : ℕ
    --> x✝¹ : j ∈ range Numerics.size;  k : ℕ;  x✝ : k ∈ range (2 * Numerics.size)  ⊢ (long)
    · exact ite_congr rfl (fun h => by simp only [hY h, X, Nat.add_assoc]) fun _ => rfl
  induction N with
  --> ⊢ Numerics.defect 0 = ∑ n ∈ range 0, …
  | zero => rw [Numerics.defect]; /-> ⊢ (if 0 = 0 then 0 else Numerics.defect (0 - 1) + Numerics.block (0 - 1) ((0 - 1) / Numerics.blocks / Numerics.blocks * Numerics.size) ((0 - 1) / Numerics.blocks % Numerics.blocks * Numerics.size) ((0 - 1) % Numerics.blocks * (2 * Numerics.size))) = … -/ simp
  | succ N ih =>
    --> ih : Numerics.defect N = ∑ n ∈ range N, ((cell n fun a b c => ↑(bad a b c)) + ∑ t ∈ range 6, |cell n (Numerics.summand t) - Numerics.big (4 + 6 * n + t)|)
    --> ⊢ Numerics.defect (N + 1) = ∑ n ∈ range (N + 1), …
    rw [Numerics.defect, if_neg N.succ_ne_zero, Nat.add_sub_cancel, ih, sum_range_succ _ N, hb]
    simp only [cell, Nat.cast_sum]

lemma live_iff (a b c : ℕ) : Numerics.live a b c = 1 ↔ atW (Near (trial.r + 1)) a b c := by
  simp only [Numerics.live, near_iff, atW, Near, Int.natAbs_natCast, trial]
lemma weight_eq (a b c : ℕ) : Numerics.weight a b c = atW wt a b c := by
  unfold Numerics.weight atW wt half order
  by_cases a = 0 <;> by_cases b = 0 <;> by_cases c = 0 <;> simp (disch := omega) only [if_pos, if_neg]
def dens (f : Den) (a b c : ℕ) : ℝ := if Numerics.live a b c = 1 then Numerics.weight a b c * atW f a b c else 0

lemma Tot_whole {f : Den} (h : Good (trial.r + 1) f) : Tot f = whole (dens f) := by
  have k : 3 * (Numerics.reach + 1) < 2 * (Numerics.blocks * Numerics.size) := by
    norm_num [Numerics.reach, Numerics.blocks, Numerics.size]
  rw [h.wedge k k (k.trans_eq (mul_left_comm _ _ _))]
  --> ⊢ ∑ a ∈ range (Numerics.blocks * Numerics.size), ∑ b ∈ range (Numerics.blocks * Numerics.size), ∑ c ∈ range (Numerics.blocks * (2 * Numerics.size)), ↑(atW wt a b c) * atW f a b c = whole (dens f)
  refine sum_congr rfl fun a _ => sum_congr rfl fun b _ => sum_congr rfl fun c _ => ?_
  --> a : ℕ;  x✝² : a ∈ range (Numerics.blocks * Numerics.size);  b : ℕ
  --> x✝¹ : b ∈ range (Numerics.blocks * Numerics.size);  c : ℕ
  --> x✝ : c ∈ range (Numerics.blocks * (2 * Numerics.size))
  --> ⊢ ↑(atW wt a b c) * atW f a b c = dens f a b c
  rw [dens, weight_eq]; split_ifs with hl
  --> hl : Numerics.live a b c = 1  ⊢ ↑(atW wt a b c) * atW f a b c = ↑(atW wt a b c) * atW f a b c
  · rfl
  --> hl : ¬Numerics.live a b c = 1  ⊢ ↑(atW wt a b c) * atW f a b c = 0
  · exact mul_eq_zero_of_right _ (h.supp _ _ _ (mt (live_iff a b c).2 hl))

lemma sums (h : Numerics.defect (Numerics.blocks * Numerics.blocks * Numerics.blocks) ≤ 1) :
    |Numerics.scale * Tot trial.action - Numerics.total 0| ≤ 1 ∧ |Tot (d2 trial.F0 trial.F0) - Numerics.total 1| ≤ 1 ∧
    |Tot (d6 trial.F1 trial.F1) - Numerics.total 2| ≤ 1 ∧ |Tot (d2 trial.F0 trial.F2) - Numerics.total 3| ≤ 1 ∧
    |Tot (d2 trial.F2 trial.F2) - Numerics.total 4| ≤ 1 ∧
    ∀ φ B, Damps φ B → trial.Small φ (2 * B ^ 2 * (Numerics.total 5 + 1)) := by
  rw [defect_eq, sum_add_distrib, sum_cell] at h
  --> h : (whole fun a b c => ↑(bad a b c)) + ∑ x ∈ range …, ∑ t ∈ range 6, |cell x (Numerics.summand t) - Numerics.big (4 + 6 * x + t)| ≤ 1
  have h1 (t) (ht : t < 6) : |whole (Numerics.summand t) - Numerics.total t| ≤ 1 := by
    rw [← sum_cell, Numerics.total, ← sum_sub_distrib]
    --> ⊢ |∑ x ∈ range (Numerics.blocks * Numerics.blocks * Numerics.blocks), (cell x (Numerics.summand t) - Numerics.big (4 + 6 * x + t))| ≤ 1
    refine (abs_sum_le_sum_abs _ _).trans (le_trans (le_add_of_nonneg_of_le (by unfold whole; /-> ⊢ 0 ≤ ∑ a ∈ range (Numerics.blocks * Numerics.size), ∑ b ∈ range (Numerics.blocks * Numerics.size), ∑ c ∈ range (Numerics.blocks * (2 * Numerics.size)), (fun a b c => ↑(bad a b c)) a b c -/ positivity)
      (sum_le_sum fun n _ => ?_)) h)
    --> n : ℕ;  x✝ : n ∈ range (Numerics.blocks * Numerics.blocks * Numerics.blocks)
    --> ⊢ |cell n (Numerics.summand t) - Numerics.big (4 + 6 * n + t)| ≤ ∑ t ∈ range 6, |cell n (Numerics.summand t) - Numerics.big (4 + 6 * n + t)|
    exact single_le_sum (f := fun t => |cell n (Numerics.summand t) - Numerics.big (4 + 6 * n + t)|)
      (fun _ _ => abs_nonneg _) (mem_range.2 ht)
  have h2 : whole (fun a b c => bad a b c) ≤ 1 := le_trans (le_add_of_nonneg_right (by positivity)) h
  have mono {f g : ℕ → ℕ → ℕ → ℝ}
      (k : ∀ a b c, (Numerics.live a b c = 1 → Numerics.site a b c < Numerics.marker) → f a b c ≤ g a b c) :
      whole f ≤ whole g := by
    simp only [whole, ← sum_product'] at h2 ⊢
    --> h2 : ∑ x ∈ range (Numerics.blocks * Numerics.size) ×ˢ range (Numerics.blocks * Numerics.size) ×ˢ range (Numerics.blocks * (2 * Numerics.size)), ↑(bad x.1 x.2.1 x.2.2) ≤ 1
    --> ⊢ ∑ x ∈ range (Numerics.blocks * Numerics.size) ×ˢ range (Numerics.blocks * Numerics.size) ×ˢ range (Numerics.blocks * (2 * Numerics.size)), f x.1 x.2.1 x.2.2 ≤ ∑ x ∈ range (Numerics.blocks * Numerics.size) ×ˢ range (Numerics.blocks * Numerics.size) ×ˢ range (Numerics.blocks * (2 * Numerics.size)), g x.1 x.2.1 x.2.2
    refine sum_le_sum fun p hp => k _ _ _ fun hl => ?_
    --> p : ℕ × ℕ × ℕ
    --> hp : p ∈ range (Numerics.blocks * Numerics.size) ×ˢ range (Numerics.blocks * Numerics.size) ×ˢ range (Numerics.blocks * (2 * Numerics.size))
    --> hl : Numerics.live p.1 p.2.1 p.2.2 = 1  ⊢ Numerics.site p.1 p.2.1 p.2.2 < Numerics.marker
    by_contra! hb
    --> hb : Numerics.marker ≤ Numerics.site p.1 p.2.1 p.2.2  ⊢ False
    have := (single_le_sum (f := fun p : ℕ × ℕ × ℕ => (bad p.1 p.2.1 p.2.2 : ℝ)) (fun _ _ => Nat.cast_nonneg _) hp).trans h2
    --> this : ↑(bad p.1 p.2.1 p.2.2) ≤ 1
    rw [bad, if_pos ⟨hl, hb⟩] at this; /-> this : ↑2 ≤ 1 -/ norm_num at this
  have lin (s : ℝ) (f) : s * whole f = whole fun a b c => s * f a b c := by simp only [whole, mul_sum]
  have e (a b c : ℕ) : dens (d2 trial.F0 trial.F0) a b c = Numerics.summand 1 a b c ∧
      dens (d6 trial.F1 trial.F1) a b c = Numerics.summand 2 a b c ∧
      dens (d2 trial.F0 trial.F2) a b c = Numerics.summand 3 a b c ∧
      dens (d2 trial.F2 trial.F2) a b c = Numerics.summand 4 a b c := by
    obtain ⟨r0, r1, r2, r3, r4⟩ := reads
    --> r0 : Reads 0 1 (scalarF 0);  r1 : Reads 2 3 vectorF;  r2 : Reads 4 5 (cyc vectorF)
    --> r3 : Reads 6 7 (cyc (cyc vectorF));  r4 : Reads 8 9 (scalarF 8)
    simp only [dens, Numerics.summand, r0.at rfl rfl rfl, r1.at rfl rfl rfl, r2.at rfl rfl rfl, r3.at rfl rfl rfl,
      r4.at rfl rfl rfl]
    simp [atW, d6, d2, trial]
  refine ⟨?_, ?_, ?_, ?_, ?_, ?_⟩
  --> ⊢ |Numerics.scale * Tot trial.action - Numerics.total 0| ≤ 1
  · have k (a b c) (hs : Numerics.live a b c = 1 → Numerics.site a b c < Numerics.marker) :
        Numerics.scale * dens trial.action a b c = Numerics.summand 0 a b c := by
      rw [dens, Numerics.summand, if_pos (rfl : 0 = 0)]; split_ifs with hl
      --> hl : Numerics.live a b c = 1
      --> ⊢ Numerics.scale * (↑(Numerics.weight a b c) * atW trial.action a b c) = ↑(Numerics.weight a b c) * Numerics.site a b c
      · rw [(site_eq (hs hl)).1, mul_left_comm]
      --> hl : ¬Numerics.live a b c = 1  ⊢ Numerics.scale * 0 = 0
      · exact mul_zero _
    rw [Tot_whole trial.good_action, lin, le_antisymm (mono fun a b c h => (k a b c h).le) (mono fun a b c h => (k a b c h).ge)]
    --> ⊢ |whole (Numerics.summand 0) - Numerics.total 0| ≤ 1
    exact h1 0 (by omega)
  --> ⊢ |Tot (d2 trial.F0 trial.F0) - Numerics.total 1| ≤ 1
  · rw [Tot_whole (good2 trial.h0 trial.h0 trial.s0.succ), funext₃ fun a b c => (e a b c).1]; /-> ⊢ |whole (Numerics.summand 1) - Numerics.total 1| ≤ 1 -/ exact h1 1 (by omega)
  --> ⊢ |Tot (d6 trial.F1 trial.F1) - Numerics.total 2| ≤ 1
  · rw [Tot_whole (good6 trial.h1 trial.h1 trial.s1.succ), funext₃ fun a b c => (e a b c).2.1]; /-> ⊢ |whole (Numerics.summand 2) - Numerics.total 2| ≤ 1 -/ exact h1 2 (by omega)
  --> ⊢ |Tot (d2 trial.F0 trial.F2) - Numerics.total 3| ≤ 1
  · rw [Tot_whole (good2 trial.h0 trial.h2 trial.s0.succ), funext₃ fun a b c => (e a b c).2.2.1]; /-> ⊢ |whole (Numerics.summand 3) - Numerics.total 3| ≤ 1 -/ exact h1 3 (by omega)
  --> ⊢ |Tot (d2 trial.F2 trial.F2) - Numerics.total 4| ≤ 1
  · rw [Tot_whole (good2 trial.h2 trial.h2 trial.s2.succ), funext₃ fun a b c => (e a b c).2.2.2]; /-> ⊢ |whole (Numerics.summand 4) - Numerics.total 4| ≤ 1 -/ exact h1 4 (by omega)
  --> ⊢ ∀ (φ : ℝ → ℝ) (B : ℝ), Damps φ B → trial.Small φ (2 * B ^ 2 * (Numerics.total 5 + 1))
  · have count {f : Den} {B : ℝ} (hf : Good (trial.r + 1) f) (B0 : 0 ≤ B)
        (k : ∀ a b c, Numerics.site a b c < Numerics.marker → atW f a b c ≤ B) : Tot f ≤ B * (Numerics.total 5 + 1) := by
      refine le_trans ?_ (mul_le_mul_of_nonneg_left (sub_le_iff_le_add'.1 (abs_le.1 (h1 5 (by omega))).2) B0)
      --> ⊢ Tot f ≤ B * whole (Numerics.summand 5)
      rw [Tot_whole hf, lin]
      --> ⊢ whole (dens f) ≤ whole fun a b c => B * Numerics.summand 5 a b c
      refine mono fun a b c hs => ?_
      --> a b c : ℕ;  hs : Numerics.live a b c = 1 → Numerics.site a b c < Numerics.marker
      --> ⊢ dens f a b c ≤ B * Numerics.summand 5 a b c
      simp only [dens, Numerics.summand, Nat.reduceEqDiff, ↓reduceIte]; split_ifs with hl
      --> hl : Numerics.live a b c = 1
      --> ⊢ ↑(Numerics.weight a b c) * atW f a b c ≤ B * (↑(Numerics.weight a b c) * 1)
      · rw [mul_one, mul_comm]; /-> ⊢ atW f a b c * ↑(Numerics.weight a b c) ≤ B * ↑(Numerics.weight a b c) -/ exact mul_le_mul_of_nonneg_right (k _ _ _ (hs hl)) (Nat.cast_nonneg _)
      --> hl : ¬Numerics.live a b c = 1  ⊢ 0 ≤ B * 0
      · rw [mul_zero]
    intro φ B d
    --> φ : ℝ → ℝ;  B : ℝ;  d : Damps φ B
    have k := count (trial.g1.good trial.t1 φ) (by positivity) fun a b c h => ((site_eq h).2 φ B d).2.1
    --> k : Tot (sq6 φ trial.R1) ≤ 6 * B ^ 2 * (Numerics.total 5 + 1)
    rw [Tot_sq6 trial.t1] at k
    --> k : 3 * Tot (sq2 φ trial.R1) ≤ 6 * B ^ 2 * (Numerics.total 5 + 1)
    exact ⟨count (trial.g0.good trial.t0 φ) (by positivity) fun a b c h => ((site_eq h).2 φ B d).1, by linarith only [k],
      count (trial.g2.good trial.t2 φ) (by positivity) fun a b c h => ((site_eq h).2 φ B d).2.2⟩

/-! ## The gaps -/

def lab (i : ℕ) : Z3 := fun t => (Numerics.label i t : ℤ) - 8

lemma length_eq {a b c : ℝ} (d : Z3) (ha : a = d 0) (hb : b = d 1) (hc : c = d 2) : Numerics.length a b c = shell d := by
  simp [Numerics.length, shell, ha, hb, hc]
lemma fourier_eq {a b c : ℝ} (d : Z3) (ha : a = d 0) (hb : b = d 1) (hc : c = d 2) :
    Numerics.fourier 0 a b c = (pot d).re ∧ Numerics.fourier 1 a b c = (pot d).im := by
  have e : Real.pi * (a + b + c) / 4 = angle (d 0 + d 1 + d 2) := by simp [angle, ha, hb, hc]
  simp only [Numerics.fourier, length_eq d ha hb hc, e, v3_eq, v8_eq, v11_eq, w3_eq, w4_eq, w11_eq]
  norm_cast
  by_cases h : 11 < shell d
  --> h : 11 < shell d  ⊢ (long)
  · simp [h, pot_far h]
  --> h : ¬11 < shell d  ⊢ (long)
  · simp only [h, pot_eq, formV, formW, ↓reduceIte, and_self]
lemma coupling_eq (i j : ℕ) : Numerics.coupling i j 0 = (pot (lab i - lab j)).re ∧
    Numerics.coupling i j 1 = (pot (lab i - lab j)).im :=
  fourier_eq _ (by simp [lab]) (by simp [lab]) (by simp [lab])
lemma motion_eq (i : ℕ) : Numerics.motion i = kin (lab i) := by
  rw [Numerics.motion, length_eq (lab i) (by simp [lab]) (by simp [lab]) (by simp [lab]), unit_eq, kin]
lemma strength_eq : Numerics.strength = total := by
  simp only [Numerics.strength, total, ← sum_product']
  --> ⊢ ∑ x ∈ range 5 ×ˢ range 5 ×ˢ range 5, √(Numerics.fourier 0 (↑x.1 - 2) (↑x.2.1 - 2) (↑x.2.2 - 2) ^ 2 + Numerics.fourier 1 (↑x.1 - 2) (↑x.2.1 - 2) (↑x.2.2 - 2) ^ 2) = ∑ d ∈ cube 2, ‖pot d‖
  refine sum_nbij' (fun p => ![p.1 - 2, p.2.1 - 2, p.2.2 - 2]) (fun d => ((d 0 + 2).toNat, (d 1 + 2).toNat, (d 2 + 2).toNat))
    ?_ ?_ ?_ ?_ fun p _ => ?_
  --> ⊢ ∀ a ∈ range 5 ×ˢ range 5 ×ˢ range 5, ![↑a.1 - 2, ↑a.2.1 - 2, ↑a.2.2 - 2] ∈ cube 2
  iterate 4 (intro p; simp only [mem_cube, all3, mem_product, mem_range, Matrix.cons_val, ext3, Prod.ext_iff]; omega)
  --> p : ℕ × ℕ × ℕ;  x✝ : p ∈ range 5 ×ˢ range 5 ×ˢ range 5
  --> ⊢ √(Numerics.fourier 0 (↑p.1 - 2) (↑p.2.1 - 2) (↑p.2.2 - 2) ^ 2 + Numerics.fourier 1 (↑p.1 - 2) (↑p.2.1 - 2) (↑p.2.2 - 2) ^ 2) = ‖pot ![↑p.1 - 2, ↑p.2.1 - 2, ↑p.2.2 - 2]‖
  have := fourier_eq (a := p.1 - 2) (b := p.2.1 - 2) (c := p.2.2 - 2) ![p.1 - 2, p.2.1 - 2, p.2.2 - 2] (by simp) (by simp) (by simp)
  --> this : Numerics.fourier 0 (↑p.1 - 2) (↑p.2.1 - 2) (↑p.2.2 - 2) = (pot ![↑p.1 - 2, ↑p.2.1 - 2, ↑p.2.2 - 2]).re ∧ Numerics.fourier 1 (↑p.1 - 2) (↑p.2.1 - 2) (↑p.2.2 - 2) = (pot ![↑p.1 - 2, ↑p.2.1 - 2, ↑p.2.2 - 2]).im
  rw [this.1, this.2, Complex.norm_eq_sqrt_sq_add_sq]

lemma cpsd {n : ℕ} {A : ℕ → ℕ → ℕ → ℝ} {M : ℕ → ℕ → ℂ} (h : Numerics.psd (2 * n) fun i j =>
    if i % 2 = j % 2 then A (i / 2) (j / 2) 0 else if j % 2 = 0 then A (i / 2) (j / 2) 1 else -A (i / 2) (j / 2) 1)
    (e : ∀ i j, A i j 0 = (M i j).re ∧ A i j 1 = (M i j).im) : CPsd n M := fun x => by
  --> ⊢ 0 ≤ (∑ i ∈ range n, ∑ j ∈ range n, (starRingEnd ℂ) (x i) * M i j * x j).re
  refine (h fun i => if i % 2 = 0 then (x (i / 2)).re else (x (i / 2)).im).trans_eq ?_
  --> ⊢ (∑ i ∈ range (2 * n), ∑ j ∈ range (2 * n), (if i % 2 = 0 then (x (i / 2)).re else (x (i / 2)).im) * (fun i j => if i % 2 = j % 2 then A (i / 2) (j / 2) 0 else if j % 2 = 0 then A (i / 2) (j / 2) 1 else -A (i / 2) (j / 2) 1) i j * if j % 2 = 0 then (x (j / 2)).re else (x (j / 2)).im) = …
  simp only [mul_comm 2 n, sum_blocks, Complex.re_sum]
  refine sum_congr rfl fun i _ => sum_comm.trans (sum_congr rfl fun j _ => ?_)
  --> i : ℕ;  x✝¹ : i ∈ range n;  j : ℕ;  x✝ : j ∈ range n  ⊢ (long)
  have k (a : ℕ) : (a * 2 + 1) / 2 = a := by omega
  simp [sum_range_succ, k, e]; /-> ⊢ (x i).re * (M i j).re * (x j).re + -((x i).re * (M i j).im * (x j).im) + ((x i).im * (M i j).im * (x j).re + (x i).im * (M i j).re * (x j).im) = ((x i).re * (M i j).re + (x i).im * (M i j).im) * (x j).re - ((x i).re * (M i j).im + -((x i).im * (M i j).re)) * (x j).im -/ ring

theorem final (h : Facts) : Claim Numerics.lower ∧ ¬Claim Numerics.upper := by
  obtain ⟨hd, hinj, hall, ⟨hc1, hc2⟩, hlow, hhigh,
    ⟨n0, g1, c1, c2, c3, c4, ε0, ε1, ρ0, ρ1, hμ, hm, n1, n2, hr, hS, hF, s0, st0, lo0, hi0, hlo, hhi⟩, -⟩ := h
  --> hd : Numerics.defect (Numerics.blocks * Numerics.blocks * Numerics.blocks) ≤ 1
  --> hinj : ∀ i < Numerics.waves, ∀ j < Numerics.waves, i = j ∨ Numerics.label i 0 ≠ Numerics.label j 0 ∨ Numerics.label i 1 ≠ Numerics.label j 1 ∨ Numerics.label i 2 ≠ Numerics.label j 2
  --> hall : ∀ a < 17, ∀ b < 17, ∀ c < 17, ↑Numerics.cutoff ≤ Numerics.length (↑a - 8) (↑b - 8) (↑c - 8) ∨ (∑ i ∈ range Numerics.waves, if Numerics.label i 0 = a ∧ Numerics.label i 1 = b ∧ Numerics.label i 2 = c then 1 else 0) ≠ 0
  --> hc1 : Numerics.cutoff ≤ 162
  --> hc2 : Numerics.strength + (Numerics.energy + Numerics.gap) ≤ Numerics.unit * ↑Numerics.cutoff
  --> hlow : Numerics.psd (2 * 4) fun i j => if i % 2 = j % 2 then Numerics.below (i / 2) (j / 2) 0 else if j % 2 = 0 then Numerics.below (i / 2) (j / 2) 1 else -Numerics.below (i / 2) (j / 2) 1
  --> hhigh : Numerics.psd (2 * Numerics.waves) fun i j => if i % 2 = j % 2 then Numerics.above (i / 2) (j / 2) 0 else if j % 2 = 0 then Numerics.above (i / 2) (j / 2) 1 else -Numerics.above (i / 2) (j / 2) 1
  --> n0 : 0 < Numerics.norm;  g1 : Numerics.gap ≤ 1
  --> c1 : (1 / (32 * Numerics.scale)) ^ 2 ≤ (Numerics.gap / 10) ^ 2 * Numerics.unit
  --> c2 : Numerics.strength + Numerics.energy ≤ 3
  --> c3 : (1 / (32 * Numerics.scale)) ^ 2 ≤ (1 / 2000) ^ 2 * Numerics.unit;  c4 : 0 ≤ Numerics.energy + 2
  --> ε0 : 0 < Numerics.eps;  ε1 : 1000000 * Numerics.eps ≤ Numerics.gap;  ρ0 : 0 ≤ Numerics.rho
  --> ρ1 : Numerics.rho ≤ 200000 * Numerics.eps;  hμ : |Numerics.correction / Numerics.scale| ≤ Numerics.eps
  --> hm : |Numerics.curve| ≤ Numerics.gap / 200;  n1 : 16 * (Numerics.total 2 + 1) ≤ Numerics.norm
  --> n2 : 16 * (Numerics.total 4 + 1) ≤ Numerics.norm
  --> hr : 2 * (Numerics.total 5 + 1) ≤ Numerics.eps ^ 2 * Numerics.norm
  --> hS : |Numerics.total 2 + 2 * Numerics.total 3| + 3 ≤ Numerics.eps * Numerics.norm
  --> hF : |Numerics.total 0 - Numerics.correction * Numerics.total 1| + 1 + |Numerics.correction| ≤ Numerics.scale * (Numerics.eps ^ 2 * Numerics.norm)
  --> s0 : 0 < Numerics.scale;  st0 : 0 < Numerics.stretch;  lo0 : 0 ≤ Numerics.lower
  --> hi0 : 0 ≤ Numerics.upper
  --> hlo : Numerics.lower * (1 + 2 * Numerics.stretch ^ 2 * (Numerics.curve + Numerics.error)) ≤ 1
  --> hhi : 1 < Numerics.upper * (1 + 2 * Numerics.stretch ^ 2 * (Numerics.curve - Numerics.error))
  rw [strength_eq] at hc2 c2
  --> hc2 : total + (Numerics.energy + Numerics.gap) ≤ Numerics.unit * ↑Numerics.cutoff
  --> c2 : total + Numerics.energy ≤ 3
  rw [unit_eq] at hc2 c1 c3
  --> hc2 : total + (Numerics.energy + Numerics.gap) ≤ unit * ↑Numerics.cutoff
  --> c1 : (1 / (32 * Numerics.scale)) ^ 2 ≤ (Numerics.gap / 10) ^ 2 * unit
  --> c3 : (1 / (32 * Numerics.scale)) ^ 2 ≤ (1 / 2000) ^ 2 * unit
  have inj : ∀ i < Numerics.waves, ∀ j < Numerics.waves, lab i = lab j → i = j := fun i hi j hj e => by
    --> i : ℕ;  hi : i < Numerics.waves;  j : ℕ;  hj : j < Numerics.waves;  e : lab i = lab j  ⊢ i = j
    have := hinj i hi j hj
    --> this : i = j ∨ Numerics.label i 0 ≠ Numerics.label j 0 ∨ Numerics.label i 1 ≠ Numerics.label j 1 ∨ Numerics.label i 2 ≠ Numerics.label j 2
    simp [ext3, lab] at e; /-> e : Numerics.label i 0 = Numerics.label j 0 ∧ Numerics.label i 1 = Numerics.label j 1 ∧ Numerics.label i 2 = Numerics.label j 2 -/ omega
  have hl : Low (Ham kin) 4 (Numerics.energy - Numerics.gap) := by
    refine low_of inj (δ := 0.000001) (by norm_num) (w := fun a i => ⟨Numerics.vector a i 0, Numerics.vector a i 1⟩)
      (cpsd hlow fun a b => ?_)
    --> a b : ℕ  ⊢ (long)
    simp only [Numerics.below, Complex.sub_re, Complex.sub_im, Complex.re_sum, Complex.im_sum, coupling_eq, motion_eq]
    generalize (0.000001 : ℝ) = δ
    --> δ : ℝ  ⊢ (long)
    constructor <;> refine congrArg₂ _ (by by_cases e : a = b <;> simp [e]) (sum_congr rfl fun i _ => sum_congr rfl fun j _ => ?_) <;>
      by_cases e : i = j <;> simp [e, sub_eq_add_neg]
  have hh : High (Ham kin) (Numerics.energy + Numerics.gap) := by
    refine high_of inj (fun m hm => ?_) (w := fun a i => ⟨Numerics.vector (a + 4) i 0, Numerics.vector (a + 4) i 1⟩)
      (cpsd hhigh fun i j => ?_)
    --> m : Z3;  hm : kin m < total + (Numerics.energy + Numerics.gap)  ⊢ ∃ i < Numerics.waves, lab i = m
    · have h1 : (shell m : ℝ) < Numerics.cutoff := lt_of_mul_lt_mul_left (hm.trans_le hc2) unit_nonneg
      have h2 := mem_cube.1 (shell_cube (r := 8) (m := m) (by omega) (by norm_cast at h1; /-> h1 : shell m < ↑Numerics.cutoff  ⊢ shell m < 2 * (8 + 1) ^ 2 -/ omega))
      --> h2 : ∀ (i : Fin 3), -8 ≤ m i ∧ m i ≤ 8
      have h3 (t) : ∃ a : ℕ, a < 17 ∧ m t = a - 8 := ⟨(m t + 8).toNat, by have := h2 t; /-> t : Fin 3;  this : -8 ≤ m t ∧ m t ≤ 8  ⊢ (m t + 8).toNat < 17 ∧ m t = ↑(m t + 8).toNat - 8 -/ omega⟩
      choose a ha hb using h3
      --> a : Fin 3 → ℕ;  ha : ∀ (t : Fin 3), a t < 17;  hb : ∀ (t : Fin 3), m t = ↑(a t) - 8
      obtain h | h := hall _ (ha 0) _ (ha 1) _ (ha 2)
      --> h : ↑Numerics.cutoff ≤ Numerics.length (↑(a 0) - 8) (↑(a 1) - 8) (↑(a 2) - 8)
      · rw [length_eq m (by simp [hb]) (by simp [hb]) (by simp [hb])] at h; /-> h : ↑Numerics.cutoff ≤ ↑(shell m) -/ exact absurd h h1.not_ge
      --> h : (∑ i ∈ range Numerics.waves, if Numerics.label i 0 = a 0 ∧ Numerics.label i 1 = a 1 ∧ Numerics.label i 2 = a 2 then 1 else 0) ≠ 0
      · obtain ⟨i, hi, h⟩ := exists_ne_zero_of_sum_ne_zero h
        --> i : ℕ;  hi : i ∈ range Numerics.waves
        --> h : (if Numerics.label i 0 = a 0 ∧ Numerics.label i 1 = a 1 ∧ Numerics.label i 2 = a 2 then 1 else 0) ≠ 0
        exact ⟨i, mem_range.1 hi, by simpa [ext3, lab, hb] using h⟩
    --> i j : ℕ  ⊢ (long)
    · simp only [Numerics.above, coupling_eq, motion_eq, strength_eq, ← Complex.norm_eq_sqrt_sq_add_sq]
      by_cases e : i = j <;> simp [e, neg_add_eq_sub]
  obtain ⟨t0, t1, t2, t3, t4, t5⟩ := sums hd
  --> t0 : |Numerics.scale * Tot trial.action - Numerics.total 0| ≤ 1
  --> t1 : |Tot (d2 trial.F0 trial.F0) - Numerics.total 1| ≤ 1
  --> t2 : |Tot (d6 trial.F1 trial.F1) - Numerics.total 2| ≤ 1
  --> t3 : |Tot (d2 trial.F0 trial.F2) - Numerics.total 3| ≤ 1
  --> t4 : |Tot (d2 trial.F2 trial.F2) - Numerics.total 4| ≤ 1
  --> t5 : ∀ (φ : ℝ → ℝ) (B : ℝ), Damps φ B → trial.Small φ (2 * B ^ 2 * (Numerics.total 5 + 1))
  have hN : Numerics.norm ≤ Tot (d2 trial.F0 trial.F0) := by rw [Numerics.norm]; /-> ⊢ Numerics.total 1 - 1 ≤ Tot (d2 trial.F0 trial.F0) -/ linarith only [(abs_le.1 t1).1]
  have e : trial.μ - 3 * Numerics.curve = -(Numerics.correction / Numerics.scale) := by
    simp only [trial, Numerics.curve]; /-> ⊢ Numerics.nu / Numerics.scale - 3 * ((Numerics.nu + Numerics.correction) / Numerics.scale / 3) = … -/ ring
  have hN2 := mul_le_mul_of_nonneg_left hN (sq_nonneg Numerics.eps)
  --> hN2 : Numerics.eps ^ 2 * Numerics.norm ≤ Numerics.eps ^ 2 * Tot (d2 trial.F0 trial.F0)
  refine trial.bounds rfl (n0.trans_le hN) g1 hl hh c1 c2 c3 c4 ε0 ε1 ρ0 ρ1 (by rwa [e, abs_neg]) hm
    (by linarith only [(abs_le.1 t2).2, n1, hN]) (by linarith only [(abs_le.1 t4).2, n2, hN])
    (t5 _ (Numerics.tolerance / Numerics.scale) fun t q _ h _ => by rwa [one_mul])
    (by rw [Numerics.rho]; /-> ⊢ 2 * (Numerics.tolerance / Numerics.scale) ^ 2 * (Numerics.total 5 + 1) ≤ (Numerics.eps * (Numerics.tolerance / Numerics.scale)) ^ 2 * Tot (d2 trial.F0 trial.F0) -/ linarith only [mul_le_mul_of_nonneg_left (hr.trans hN2) (sq_nonneg (Numerics.tolerance / Numerics.scale))])
    (t5 _ 1 fun t q t0 _ h => by rw [abs_mul, abs_of_pos (by positivity)]; /-> t q : ℝ;  t0 : 0 ≤ t;  x✝ : |q| ≤ Numerics.tolerance / Numerics.scale;  h : |q| ≤ t + 2  ⊢ (t + 2)⁻¹ * |q| ≤ 1 -/ exact inv_mul_le_one_of_le₀ h (by positivity))
    (by linarith only [hr, hN2]) (le_trans ?_ (hS.trans (mul_le_mul_of_nonneg_left hN ε0.le)))
    (le_trans (le_of_mul_le_mul_left (le_trans ?_ hF) s0) hN2) ?_ st0 lo0 hi0 hlo hhi
  --> ⊢ |Tot (d6 trial.F1 trial.F1) + 2 * Tot (d2 trial.F0 trial.F2)| ≤ |Numerics.total 2 + 2 * Numerics.total 3| + 3
  · rw [abs_le] at t2 t3 ⊢
    --> t2 : -1 ≤ Tot (d6 trial.F1 trial.F1) - Numerics.total 2 ∧ Tot (d6 trial.F1 trial.F1) - Numerics.total 2 ≤ 1
    --> t3 : -1 ≤ Tot (d2 trial.F0 trial.F2) - Numerics.total 3 ∧ Tot (d2 trial.F0 trial.F2) - Numerics.total 3 ≤ 1
    --> ⊢ -(… + 3) ≤ Tot (d6 trial.F1 trial.F1) + 2 * Tot (d2 trial.F0 trial.F2) ∧ Tot (d6 trial.F1 trial.F1) + 2 * Tot (d2 trial.F0 trial.F2) ≤ |Numerics.total 2 + 2 * Numerics.total 3| + 3
    have := abs_le.1 (le_refl |Numerics.total 2 + 2 * Numerics.total 3|)
    --> this : -|Numerics.total 2 + 2 * Numerics.total 3| ≤ Numerics.total 2 + 2 * Numerics.total 3 ∧ Numerics.total 2 + 2 * Numerics.total 3 ≤ |Numerics.total 2 + 2 * Numerics.total 3|
    constructor <;> linarith only [t2.1, t2.2, t3.1, t3.2, this.1, this.2]
  --> ⊢ Numerics.scale * |Tot trial.action + (trial.μ - 3 * Numerics.curve) * Tot (d2 trial.F0 trial.F0)| ≤ |Numerics.total 0 - Numerics.correction * Numerics.total 1| + 1 + |Numerics.correction|
  · have k := abs_le.1 ((abs_mul Numerics.correction _).trans_le (mul_le_of_le_one_right (abs_nonneg _) t1))
    --> k : -|Numerics.correction| ≤ Numerics.correction * (Tot (d2 trial.F0 trial.F0) - Numerics.total 1) ∧ Numerics.correction * (Tot (d2 trial.F0 trial.F0) - Numerics.total 1) ≤ |Numerics.correction|
    have := abs_le.1 (le_refl |Numerics.total 0 - Numerics.correction * Numerics.total 1|)
    --> this : -|Numerics.total 0 - Numerics.correction * Numerics.total 1| ≤ Numerics.total 0 - Numerics.correction * Numerics.total 1 ∧ Numerics.total 0 - Numerics.correction * Numerics.total 1 ≤ |Numerics.total 0 - Numerics.correction * Numerics.total 1|
    rw [← abs_of_pos s0, ← abs_mul, e, mul_add, ← mul_assoc, mul_neg, mul_div_cancel₀ _ s0.ne', abs_le]
    --> ⊢ -(… + |Numerics.correction|) ≤ Numerics.scale * Tot trial.action + -Numerics.correction * Tot (d2 trial.F0 trial.F0) ∧ Numerics.scale * Tot trial.action + -Numerics.correction * Tot (d2 trial.F0 trial.F0) ≤ |Numerics.total 0 - Numerics.correction * Numerics.total 1| + 1 + |Numerics.correction|
    rw [abs_le] at t0
    --> t0 : -1 ≤ … ∧ Numerics.scale * Tot trial.action - Numerics.total 0 ≤ 1
    constructor <;> linarith only [t0.1, t0.2, k.1, k.2, this.1, this.2]
  --> ⊢ trial.c * Numerics.stretch = 2 * Real.pi / side
  · simp only [trial, Numerics.stretch, side_eq]; /-> ⊢ 1 / (32 * Numerics.scale) * (32 * Numerics.scale * (2 * Real.pi / side)) = 2 * Real.pi / side -/ field_simp

end
end Mass

theorem main : Facts → Claim (0.0721711159751901687144736444615649980300385577807949742467654119595533216551025720883082097478720327162137401408692390884570346285988423594653896331479573047136708523265308441923916288068474597185513761567425128822854368250489822915597837757747835007490278012803910016272356988541488485178996912046662944264282930041181060444966710224321369506751475544607698364271044841120752082441675235119251335437421179325953975658663997146368261894171720622669389544210786516203239510305083407749421154991841163835640483285071141967052157200881470718016595711137565621383949786477111249078884370798839693809992036630161873707040631141908605510110819455279233822490408785762154800812361629534966267868619533237103605368863139583243658158210480662439702276166163325504055548830559910749744266519945438601602740706350325296258555987117677459920623195602968916135737380657705882705938132038466222875333529453408081386479106179361853551791278547199634661735600185595155872476400456232931771573673695752770527762395423121841468794658564127187842009351197286588605217908210138498733394076958644870222730642259269184791488214314871579081193866066002378410241956229586339448653396755124910856682987824632514639379716569982005973398337907618042679334879886594114324017943645649155009428086275341903324933353930975848797076020497776373607506842466235891532916587730987282142227970744617763151080522988757396200751730657717535203995238401138056060718201204028133203504828655182939049376631458588005273864537125920768652333431526645424565628431499822779106932973282298420221063387589168151093900108989563275747974922202231337565189489277232808894314062466267526681351937882836043128079673675756624076750543761393287848314294937502420959847250452270328051552120717073812288170863923737566293803418286868047933618573051390275913697078651919416305469871774328512756416464901829461196509891606884219622294239572402281483581644180082158794525238517366680981279594486176757482081132772706411268033170612298144711230119555752028762157734579465095329510055103327551168773777438683135372957858710084554811448803267201061350075194309295668103161110745170861213312344200849795350397894395531184871949915173725968996348920342334735900611208499038792744996978198840593304012813477027622056055918564459571173236286118673108511960150437714355891443738631786747932610200335618446226911332432384434870032275708082665020154874980590142594001121218317258695336826528701220244739825813926299584363755266089996821329553437376083788707331316955508563758203874471583011794012487917584992374049135829601729432107295341858737559163066527266159403726865935254341183) ∧ ¬Claim (0.0721711159751901687144736444615649980300385577807949742467654119595533216551025720883082097478720327162137401408692390884570346285988423594653896331479573047136708523265308441923916288068474597185513761567425128822854368250489822915597837757747835007490278012803910016272356988541488485178996912046662944264282930041181060444966710224321369506751475544607698364271044841120752082441675235119251335437421179325953975658663997146368261894171720622669389544210786516203239510305083407749421154991841163835640483285071141967052157200881470718016595711137565621383949786477111249078884370798839693809992036630161873707040631141908605510110819455279233822490408785762154800812361629534966267868619533237103605368863139583243658158210480662439702276166163325504055548830559910749744266519945438601602740706350325296258555987117677459920623195602968916135737380657705882705938132038466222875333529453408081386479106179361853551791278547199634661735600185595155872476400456232931771573673695752770527762395423121841468794658564127187842009351197286588605217908210138498733394076958644870222730642259269184791488214314871579081193866066002378410241956229586339448653396755124910856682987824632514639379716569982005973398337907618042679334879886594114324017943645649155009428086275341903324933353930975848797076020497776373607506842466235891532916587730987282142227970744617763151080522988757396200751730657717535203995238401138056060718201204028133203504828655182939049376631458588005273864537125920768652333431526645424565628431499822779106932973282298420221063387589168151093900108989563275747974922202231337565189489277232808894314062466267526681351937882836043128079673675756624076750543761393287848314294937502420959847250452270328051552120717073812288170863923737566293803418286868047933618573051390275913697078651919416305469871774328512756416464901829461196509891606884219622294239572402281483581644180082158794525238517366680981279594486176757482081132772706411268033170612298144711230119555752028762157734579465095329510055103327551168773777438683135372957858710084554811448803267201061350075194309295668103161110745170861213312344200849795350397894395531184871949915173725968996348920342334735900611208499038792744996978198840593304012813477027622056055918564459571173236286118673108511960150437714355891443738631786747932610200335618446226911332432384434870032275708082665020154874980590142594001121218317258695336826528701220244739825813926299584363755266089996821329553437376083788707331316955508563758203874471583011794012487917584992374049135829601729432107295341858737559163066527266159403726865935254376677) :=
  Mass.final
```
